# Li₃BN⁺ with bosons: bounds proved in Lean

## Problem

I want rigorous lower and upper bounds on the lowest energy, in hartree, that the following system would have if its 20 electrons were spinless bosons of the same mass and charge: the cluster Li₃BN⁺. The lowest energy is the infimum of the spectrum, whether or not the particles stay together. The nuclei are fixed. The Hamiltonian is the nonrelativistic Coulomb one for point charges, with no other interaction. Energies include the repulsion of the fixed nuclei. The Lean file below gives their positions in bohr, and the masses in electron masses.

## Result

The exact value is between -190.9097 and -154.8176. The bounds differ by 19% of the size of the lower one.

## The claim in Lean 4

```lean
import Mathlib

open MeasureTheory

abbrev Space := EuclideanSpace ℝ (Fin 3)

/-- `N` quantum particles: their masses, their potential energy, and a condition on their wave function. -/
structure Particles (N : ℕ) where
  mass : Fin N → ℝ
  potential : (Fin N → Space) → ℝ
  Allowed : ((Fin N → Space) → ℝ) → Prop

def Particles.IsState {N : ℕ} (S : Particles N) (ψ : (Fin N → Space) → ℝ) : Prop :=
  ContDiff ℝ (⊤ : ℕ∞) ψ ∧ HasCompactSupport ψ ∧ S.Allowed ψ ∧ ∫ x, ψ x ^ 2 = 1

noncomputable def kinetic {N : ℕ} (mass : Fin N → ℝ) (ψ : (Fin N → Space) → ℝ)
    (x : Fin N → Space) : ℝ :=
  ∑ i, ∑ k, fderiv ℝ ψ x (Pi.single i (EuclideanSpace.single k 1)) ^ 2 / (2 * mass i)

noncomputable def Particles.energy {N : ℕ} (S : Particles N) (ψ : (Fin N → Space) → ℝ) : ℝ :=
  ∫ x, (kinetic S.mass ψ x + S.potential x * ψ x ^ 2)

noncomputable def Particles.groundEnergy {N : ℕ} (S : Particles N) : ℝ :=
  sInf (S.energy '' {ψ | S.IsState ψ})

/-- The Pauli principle for electrons, of which the first `up` have spin up and the rest spin down. -/
def Pauli {N : ℕ} (up : ℕ) (ψ : (Fin N → Space) → ℝ) : Prop :=
  ∀ i j : Fin N, i ≠ j → (i.val < up ↔ j.val < up) → ∀ x, ψ (x ∘ Equiv.swap i j) = -ψ x

/-- The Coulomb energy of electrons at `x`, among nuclei given as (charge, position). -/
noncomputable def coulomb {N : ℕ} (nuclei : List (ℝ × Space)) (x : Fin N → Space) : ℝ :=
  ∑ i, ((∑ j ∈ Finset.Iio i, 1 / ‖x i - x j‖) - (nuclei.map fun n => n.1 / ‖x i - n.2‖).sum)

/-- The Coulomb repulsion of the nuclei, with each pair counted once. -/
noncomputable def nuclearRepulsion : List (ℝ × Space) → ℝ
  | [] => 0
  | n :: rest => (rest.map fun m => n.1 * m.1 / ‖n.2 - m.2‖).sum + nuclearRepulsion rest

/-- `N` electrons, `up` of them with spin up, among fixed nuclei. -/
noncomputable def molecule (N up : ℕ) (nuclei : List (ℝ × Space)) : Particles N where
  mass _ := 1
  potential x := coulomb nuclei x + nuclearRepulsion nuclei
  Allowed := Pauli up

/-- The same particles, with a further condition on their wave function. -/
def Particles.restrict {N : ℕ} (S : Particles N) (P : ((Fin N → Space) → ℝ) → Prop) : Particles N :=
  { S with Allowed := fun ψ => S.Allowed ψ ∧ P ψ }

/-- The same particles, with `V` added to their potential energy. -/
def Particles.perturb {N : ℕ} (S : Particles N) (V : (Fin N → Space) → ℝ) : Particles N :=
  { S with potential := fun x => S.potential x + V x }

/-- The energy levels, by the min-max principle. They are counted from 0, with multiplicity. -/
noncomputable def Particles.level {N : ℕ} (S : Particles N) (k : ℕ) : ℝ :=
  sInf {E | ∃ ψ : Fin (k + 1) → (Fin N → Space) → ℝ, ∀ c : Fin (k + 1) → ℝ, ∑ a, c a ^ 2 = 1 →
    S.IsState (∑ a, c a • ψ a) ∧ S.energy (∑ a, c a • ψ a) ≤ E}

noncomputable def mean {N : ℕ} (f ψ : (Fin N → Space) → ℝ) : ℝ :=
  ∫ x, f x * ψ x ^ 2

/-- The value of `A` in the ground state, or its least value if there are several: the lower limit of
`A ψ` as the energy of `ψ` tends to the lowest. -/
noncomputable def Particles.groundValue {N : ℕ} (S : Particles N) (A : ((Fin N → Space) → ℝ) → ℝ) : ℝ :=
  sSup {a | ∃ ε > 0, ∀ ψ, S.IsState ψ → S.energy ψ ≤ S.groundEnergy + ε → a ≤ A ψ}

/-- Moving point charges, among any fixed nuclei. Particles with the same label are identical and have
the same spin projection. They are bosons if that label is in `bosons`, and otherwise fermions. -/
noncomputable def moving (N : ℕ) (mass charge : Fin N → ℝ) (label : Fin N → ℕ) (bosons : List ℕ)
    (fixed : List (ℝ × Space)) : Particles N where
  mass := mass
  potential x := (∑ i, ((∑ j ∈ Finset.Iio i, charge i * charge j / ‖x i - x j‖) +
    (fixed.map fun n => charge i * n.1 / ‖x i - n.2‖).sum)) + nuclearRepulsion fixed
  Allowed ψ := ∀ i j, i ≠ j → label i = label j →
    ∀ x, ψ (x ∘ Equiv.swap i j) = if label i ∈ bosons then ψ x else -ψ x

noncomputable def nuclei : List (ℝ × Space) :=
  [(7, !₂[-1.125, 0.001, 0]), (5, !₂[1.317, -0.019, 0]), (3, !₂[-2.577, -3.118, 0]),
   (3, !₂[-2.379, 3.213, 0]), (3, !₂[5.388, -0.065, 0])]

noncomputable def particles : Particles 20 :=
  moving 20
    (mass := ![1, 1, 1, 1, 1, 1, 1, 1, 1, 1, 1, 1, 1, 1, 1, 1, 1, 1, 1, 1])
    (charge := ![-1, -1, -1, -1, -1, -1, -1, -1, -1, -1, -1, -1, -1, -1, -1, -1, -1, -1, -1, -1])
    (label := ![0, 0, 0, 0, 0, 0, 0, 0, 0, 0, 0, 0, 0, 0, 0, 0, 0, 0, 0, 0])
    (bosons := [0]) (fixed := nuclei)

noncomputable def quantity : ℝ :=
  particles.groundEnergy

def Claim (bound : ℝ) : Prop :=
  bound ≤ quantity
```

## Numerical facts

These assertions were checked in ball arithmetic. The proof assumes them, as the proposition `Facts` about exact real numbers, with their definitions in the namespace `Numerics`. A body of `...` stands for an array in the certificate.

```python
bits = 64
def cq(a:Nat,k:Nat)->Real: ...
def sq0(a:Nat,k:Nat)->Real: ...
def cp(a:Nat,k:Nat)->Real: ...
def ze(a:Nat,k:Nat)->Real: ...
def sm(a:Nat,k:Nat)->Real: ...
def uc(a:Nat,k:Nat)->Real: ...
def ua(a:Nat,k:Nat)->Real: ...
def gr(a:Nat)->Real: ...
def own(a:Nat)->Nat: ...
def en0()->Real: ...
en=en0()+0.005
def ZZ(a:Nat)->Real:
    return 7 if a==0 else 5 if a==1 else 3
def px(a:Nat)->Real:
    return -1.125 if a==0 else 1.317 if a==1 else -2.577 if a==2 else -2.379 if a==3 else 5.388
def py(a:Nat)->Real:
    return 0.001 if a==0 else -0.019 if a==1 else -3.118 if a==2 else 3.213 if a==3 else -0.065
@table(5,5)
def dd(a:Nat,b:Nat)->Real:
    return 0 if a==b else sqrt((px(a)-px(b))**2+(py(a)-py(b))**2)
def CC(s:Real,r:Real)->Real:
    return 2/sqrt(pi)/sqrt(s)*boys(0,r**2/s)
def mm(q:Real,l:Real,h:Real)->Real:
    return min(q*l,q*h)
def QQ(b:Nat,s:Real,r:Real)->Real:
    return sum(cq(b,k)*(r*CC(s+sq0(b,k),r)) for k in range(5))-ZZ(b)
def piece(b:Nat,w:Real,t:Real,h:Real,u:Real,v:Real)->Real:
    return sum(cp(b,k)*mm(w+ze(b,k)*t-ze(b,k)**2/2*h,exp(-ze(b,k)*v),exp(-ze(b,k)*u)) for k in range(5))
def sub(n:Nat,b:Nat,w:Real,l:Real,h:Real,u:Real,v:Real)->Real:
    return piece(b,w,l/v,h,u,v) if n==0 else min(sub(n-1,b,w,l,h,u,(3*u+v)/4),sub(n-1,b,w,l,h,(3*u+v)/4,v))
def near(a:Nat,b:Nat,l:Real,h:Real)->Real:
    return max(l,dd(a,b)-h)
def wb(a:Nat,b:Nat,s:Real,l:Real,h:Real)->Real:
    return QQ(b,s,l) if a==b else mm(QQ(b,s,near(a,b,l,h)),l/(dd(a,b)+h),h/near(a,b,l,h))
def tb(n:Nat,a:Nat,w:Real,l:Real,h:Real)->Real:
    return sum(piece(b,w,1,h,l,h) if a==b else sub(n,b,w,l,h,near(a,b,l,h),dd(a,b)+h) for b in range(5))
def cell(n:Nat,a:Nat,s:Real,l:Real,h:Real)->Real:
    return tb(n,a,sum(wb(a,b,s,l,h) for b in range(5))+mm(en-CC(s+s,0)/2,l,h),l,h)
def dep(j:Nat)->Nat:
    return 3 if j<36000 else 5 if j<42000 else 7 if j<45500 else 9 if j<53000 else 6
def ov(i:Nat,k:Nat,l:Nat)->Real:
    return uc(i,k)*uc(i,l)/sqrt(pi*(ua(i,k)+ua(i,l)))**3
@table(20)
def nm(i:Nat)->Real:
    return sum(ov(i,k,l) for k in range(9) for l in range(9))
@table(20,9,9)
def wt(i:Nat,k:Nat,l:Nat)->Real:
    return ov(i,k,l)/nm(i)
def wd(i:Nat,k:Nat,l:Nat)->Real:
    return ua(i,k)*ua(i,l)/(ua(i,k)+ua(i,l))
def ki(i:Nat)->Real:
    return sum(wt(i,k,l)*(2/(ua(i,k)*ua(i,l)))*(3/2*wd(i,k,l)) for k in range(9) for l in range(9))
def po(i:Nat,s:Real,r:Real)->Real:
    return sum(wt(i,k,l)*CC(wd(i,k,l)+s,r) for k in range(9) for l in range(9))
def rep(i:Nat,j:Nat)->Real:
    return sum(wt(j,k,l)*po(i,wd(j,k,l),dd(own(i),own(j))) for k in range(9) for l in range(9))
nr=sum(ZZ(b)*ZZ(a)/dd(b,a) for a in range(5) for b in range(a))
upp=sum(ki(i)+(sum(rep(i,j) if j<i else 0 for j in range(20))-sum(ZZ(b)*po(i,0,dd(own(i),b)) for b in range(5))) for i in range(20))+nr
bg=sum(cq(a,k)*cq(b,l)*CC(sq0(a,k)+sq0(b,l),dd(a,b)) for a in range(5) for k in range(5) for b in range(5) for l in range(5))
ka=sqrt(2*(en-0.2101))
assert all(0<cq(a,k) and 0<sq0(a,k) and 0<cp(a,k) and 0<ze(a,k) for a in range(5) for k in range(5))
assert all(0<uc(i,k) and 0<ua(i,k) for i in range(20) for k in range(9))
assert show(upp)< -154.8176
assert -190.9097<=show(nr-20*en-bg/2)
assert gr(0)==0 and gr(60000)>=100 and 0<=ka and ka**2/2<=en-0.21-CC(2000000000,0)/2
assert all(0<=sum(cp(b,k)*exp(-ze(b,k)*100)*(ka**2/2-ze(b,k)**2/2) for k in range(5)) for b in range(5))
assert all(0<=gr(j) and 0<sm(a,j) and all(a==b or 0<near(a,b,gr(j),gr(j+1)) for b in range(5)) and 0<=cell(dep(j),a,sm(a,j),gr(j),gr(j+1)) for j in range(60000) for a in range(5))
```

The certificate's arrays, by value or by size: cq: 5 × 5; sq0: 5 × 5; cp: 5 × 5; ze: 5 × 5; en0 = 2.7755604474091817; gr: 60001; sm: 5 × 60000; uc: 20 × 9; ua: 20 × 9; own = [0, 0, 0, 0, 0, 0, 0, 0, 1, 1, 1, 1, 1, 2, 2, 3, 3, 4, 4, 4].

The calls to `show` printed:

```text
[-154.8176140308591650224246 +/- 7.97e-15]
[-190.9096336612616806455156 +/- 1.96e-15]
```

## Proof

Comments that start with `-->` or `/->` are Lean's own output: what is new in the first goal and its hypotheses before the next tactic, apart from very long entries. In them, … is a subterm that hasn't changed since that goal or hypothesis was last shown.

```lean
noncomputable section
open Real Finset Numerics Filter Topology
section HI
variable {α β : Type} [MeasurableSpace α] [MeasurableSpace β] {μ : Measure α} {ν : Measure β} {f g : α → ℝ} {a b : ℝ}
def HI (μ : Measure α) (f : α → ℝ) (a : ℝ) := Integrable f μ ∧ ∫ x, f x ∂μ = a
lemma hi (h : ∫ x, f x ∂μ = a) (p : 0<a) : HI μ f a := ⟨.of_integral_ne_zero (by linarith),h⟩
lemma HI.c (h : HI μ f a) (e : ∀ x, f x=g x) (k : a=b) : HI μ g b := by rwa [←funext e,←k]
lemma HI.add (h : HI μ f a) (k : HI μ g b) : HI μ (fun x=>f x+g x) (a+b) := ⟨h.1.add k.1,by rw [integral_add h.1 k.1,h.2,k.2]⟩
lemma HI.sub (h : HI μ f a) (k : HI μ g b) : HI μ (fun x=>f x-g x) (a-b) := ⟨h.1.sub k.1,by rw [integral_sub h.1 k.1,h.2,k.2]⟩
lemma HI.mul (h : HI μ f a) (c : ℝ) : HI μ (fun x=>c*f x) (c*a) := ⟨h.1.const_mul c,by rw [integral_const_mul,h.2]⟩
lemma HI.sum {ι : Type} (s : Finset ι) {f : ι → α → ℝ} {a : ι → ℝ} (h : ∀ i∈s, HI μ (f i) (a i)) : HI μ (fun x=>∑ i∈s,f i x) (∑ i∈s,a i) := …  -- left out, as it's much like another proof
lemma HI.ton [SFinite μ] [SFinite ν] {F : α×β → ℝ} (h : HI μ g a) (m : Measurable F) (p : ∀ x,0≤F x) (k : ∀ᵐ x ∂μ,HI ν (fun y=>F (x,y)) (g x)) : HI (μ.prod ν) F a := by
 have e : (fun x=>∫ y,F (x,y) ∂ν) =ᵐ[μ] g := k.mono fun _ h=>h.2
 have i : Integrable F (μ.prod ν) := (integrable_prod_iff m.aestronglyMeasurable).2 ⟨k.mono fun _ h=>h.1,by simp only [norm_of_nonneg (p _)];/-> ⊢ Integrable (fun x => ∫ (y : β), F (x, y) ∂ν) μ -/ exact h.1.congr e.symm⟩
 exact ⟨i,by rw [integral_prod _ i,integral_congr_ae e,h.2]⟩
lemma HI.fub [SFinite μ] [SFinite ν] {F : β×α → ℝ} (h : HI (ν.prod μ) F a) (k : (fun x=>∫ y,F (y,x) ∂ν) =ᵐ[μ] g) : HI μ g a :=
 ⟨h.1.integral_prod_right.congr k,by rw [←integral_congr_ae k,←integral_prod_symm _ h.1,h.2]⟩
end HI
def G (a r : ℝ) := exp (-a⁻¹*r^2)/√(π*a)^3
lemma G0 (a r) : 0≤G a r := by unfold G;positivity
lemma Gi {a} (h : 0<a) (x : Space) : HI volume (fun z=>G a ‖z-x‖) 1 := by
 refine hi ?_ one_pos
 --> ⊢ ∫ (x_1 : Space), G a ‖x_1 - x‖ = 1
 rw [integral_sub_right_eq_self (fun z : Space=>G a ‖z‖)]
 --> ⊢ ∫ (x : Space), G a ‖x‖ ∂volume = 1
 unfold G
 --> ⊢ ∫ (x : Space), rexp (-a⁻¹ * ‖x‖ ^ 2) / √(π * a) ^ 3 ∂volume = 1
 rw [integral_div,GaussianFourier.integral_rexp_neg_mul_sq_norm (by positivity),div_eq_one_iff_eq (by positivity),sqrt_eq_rpow,←rpow_natCast,←rpow_mul (by positivity)]
 --> ⊢ (π / a⁻¹) ^ (↑(Module.finrank ℝ Space) / 2) = (π * a) ^ (1 / 2 * ↑3)
 norm_num
lemma GG {a b} (ha : 0<a) (hb : 0<b) (z x y : Space) : G a ‖z-x‖*G b ‖z-y‖=G (a+b) ‖x-y‖*G (a*b/(a+b)) ‖z-(x-(a/(a+b))•(x-y))‖ := by
 unfold G
 --> ⊢ rexp (-a⁻¹ * ‖z - x‖ ^ 2) / √(π * a) ^ 3 * (rexp (-b⁻¹ * ‖z - y‖ ^ 2) / √(π * b) ^ 3) = rexp (-(a + b)⁻¹ * ‖x - y‖ ^ 2) / √(π * (a + b)) ^ 3 * (rexp (-(a * b / (a + b))⁻¹ * ‖z - (x - (a / (a + b)) • (x - y))‖ ^ 2) / √(π * (a * b / (a + b))) ^ 3)
 rw [div_mul_div_comm,div_mul_div_comm,←exp_add,←exp_add,←mul_pow,←mul_pow,←sqrt_mul (by positivity),←sqrt_mul (by positivity)]
 --> ⊢ rexp (-a⁻¹ * ‖z - x‖ ^ 2 + -b⁻¹ * ‖z - y‖ ^ 2) / √(π * a * (π * b)) ^ 3 = rexp (-(a + b)⁻¹ * ‖x - y‖ ^ 2 + -(a * b / (a + b))⁻¹ * …) / √(π * (a + b) * (π * (a * b / (a + b)))) ^ 3
 congr 2
 --> ⊢ -a⁻¹ * ‖z - x‖ ^ 2 + -b⁻¹ * ‖z - y‖ ^ 2 = -(a + b)⁻¹ * ‖x - y‖ ^ 2 + …
 · rw [←sub_add,show z-y=(z-x)+(x-y) by abel,norm_add_sq_real,norm_add_sq_real,norm_smul,inner_smul_right,norm_of_nonneg (by positivity)]
   --> ⊢ -a⁻¹ * ‖z - x‖ ^ 2 + -b⁻¹ * (‖z - x‖ ^ 2 + 2 * inner ℝ (z - x) (x - y) + ‖x - y‖ ^ 2) = -(a + b)⁻¹ * ‖x - y‖ ^ 2 + -(a * b / (a + b))⁻¹ * (‖z - x‖ ^ 2 + 2 * (a / (a + b) * inner ℝ (z - x) (x - y)) + (a / (a + b) * ‖x - y‖) ^ 2)
   field_simp;/-> ⊢ (-(‖z - x‖ ^ 2 * b) + -(a * …)) * (a + b) = -(a * b * ‖x - y‖ ^ 2) + -((a + b) * (‖z - x‖ ^ 2 * (a + b) + a * 2 * inner ℝ (z - x) (x - y)) + a ^ 2 * ‖x - y‖ ^ 2) -/ ring
 --> ⊢ √(π * a * (π * b)) = √(π * (a + b) * (π * (a * b / (a + b))))
 · congr 1;/-> ⊢ π * a * (π * b) = π * (a + b) * (π * (a * b / (a + b))) -/ field_simp
lemma Gc {a b} (ha : 0<a) (hb : 0<b) (x y : Space) : HI volume (fun z=>G a ‖z-x‖*G b ‖z-y‖) (G (a+b) ‖x-y‖) :=
 ((Gi (by positivity) _).mul _).c (fun z=>(GG ha hb z x y).symm) (mul_one _)
lemma Gm {a} (h : 0<a) (x : Space) : HI volume (fun z=>‖z-x‖^2*G a ‖z-x‖) (3/2*a) := by
 refine hi ?_ (by positivity)
 --> ⊢ ∫ (x_1 : Space), ‖x_1 - x‖ ^ 2 * G a ‖x_1 - x‖ = 3 / 2 * a
 rw [integral_sub_right_eq_self (fun z : Space=>‖z‖^2*G a ‖z‖),integral_fun_norm_addHaar volume (fun r=>r^2*G a r)]
 --> ⊢ Module.finrank ℝ Space • volume.real (Metric.ball 0 1) • ∫ (y : ℝ) in Set.Ioi 0, y ^ (Module.finrank ℝ Space - 1) • (y ^ 2 * G a y) = 3 / 2 * a
 have k := (Gi h 0).2
 --> k : ∫ (x : Space), (fun z => G a ‖z - 0‖) x = 1
 simp only [sub_zero] at k
 --> k : ∫ (x : Space), G a ‖x‖ = 1
 rw [integral_fun_norm_addHaar volume (G a)] at k
 --> k : Module.finrank ℝ Space • volume.real (Metric.ball 0 1) • ∫ (y : ℝ) in Set.Ioi 0, y ^ (Module.finrank ℝ Space - 1) • G a y = 1
 have m (n : ℕ) := integral_rpow_mul_exp_neg_mul_rpow (p:=2) (q:=n) two_pos (by linarith [n.cast_nonneg (α:=ℝ)]) (inv_pos.2 h)
 --> m : ∀ (n : ℕ), ∫ (x : ℝ) in Set.Ioi 0, x ^ ↑n * rexp (-a⁻¹ * x ^ 2) = a⁻¹ ^ (-(↑n + 1) / 2) * (1 / 2) * Gamma ((↑n + 1) / 2)
 simp only [rpow_natCast,rpow_two] at m
 --> m : ∀ (n : ℕ), ∫ (x : ℝ) in Set.Ioi 0, x ^ n * rexp (-a⁻¹ * x ^ 2) = …
 have e : ∫ r in Set.Ioi (0:ℝ),r^2*(r^2*G a r) = 3/2*a*∫ r in Set.Ioi (0:ℝ),r^2*G a r := by
  simp only [G,←mul_div_assoc,←mul_assoc,←pow_add,integral_div,m]
  --> ⊢ a⁻¹ ^ (-(↑(2 + 2) + 1) / 2) * 1 / 2 * Gamma ((↑(2 + 2) + 1) / 2) / √(π * a) ^ 3 = 3 / 2 * a * a⁻¹ ^ (-(↑2 + 1) / 2) * 1 / 2 * Gamma ((↑2 + 1) / 2) / √(π * a) ^ 3
  rw [show (((2+2:ℕ):ℝ)+1)/2=3/2+1 by norm_num,Gamma_add_one (by norm_num),show -(((2+2:ℕ):ℝ)+1)/2= -(3/2)-1 by norm_num,rpow_sub_one (by positivity)]
  --> ⊢ a⁻¹ ^ (-(3 / 2)) / a⁻¹ * 1 / 2 * (3 / 2 * Gamma (3 / 2)) / √(π * a) ^ 3 = …
  norm_num;/-> ⊢ a⁻¹ ^ (-(3 / 2)) * a / 2 * (3 / 2 * Gamma (3 / 2)) / √(π * a) ^ 3 = 3 / 2 * a * a⁻¹ ^ (-(3 / 2)) / 2 * Gamma (3 / 2) / √(π * a) ^ 3 -/ ring
 simp only [finrank_euclideanSpace_fin,smul_eq_mul,nsmul_eq_mul,Nat.reduceSub] at k ⊢
 --> k : ↑3 * (volume.real (Metric.ball 0 1) * ∫ (y : ℝ) in Set.Ioi 0, y ^ 2 * G a y) = 1
 --> ⊢ ↑3 * (volume.real (Metric.ball 0 1) * ∫ (y : ℝ) in Set.Ioi 0, y ^ 2 * (y ^ 2 * G a y)) = 3 / 2 * a
 rw [e];/-> ⊢ ↑3 * (volume.real (Metric.ball 0 1) * (3 / 2 * a * ∫ (r : ℝ) in Set.Ioi 0, r ^ 2 * G a r)) = 3 / 2 * a -/ linear_combination 3/2*a*k
abbrev PP : Measure ℝ := volume.restrict (Set.Ioi 0)
lemma chg {s : ℝ} (h : 0 ≤ s) (r) : ∫ t,π*G (t+s) r ∂PP = 2/√π*∫ t in {t : ℝ|0<t ∧ t*√s<1},exp (-r^2*t^2) := by
 have m : MeasurableSet {t : ℝ|0<t ∧ t*√s<1} := by measurability
 have e : (fun t : ℝ=>(t^2)⁻¹-s) '' {t : ℝ|0<t ∧ t*√s<1}=Set.Ioi 0 := by
  ext u;constructor
  --> u : ℝ  ⊢ u ∈ (fun t => (t ^ 2)⁻¹ - s) '' {t | 0 < t ∧ t * √s < 1} → u ∈ Set.Ioi 0
  · rintro ⟨t,⟨p,q⟩,rfl⟩
    --> t : ℝ;  p : 0 < t;  q : t * √s < 1  ⊢ (fun t => (t ^ 2)⁻¹ - s) t ∈ Set.Ioi 0
    have := pow_lt_one₀ (by positivity) q two_ne_zero
    --> this : (t * √s) ^ 2 < 1
    rw [mul_pow,sq_sqrt h] at this
    --> this : t ^ 2 * s < 1
    simp only [Set.mem_Ioi,sub_pos];/-> ⊢ s < (t ^ 2)⁻¹ -/ rwa [←one_div,lt_div_iff₀' (by positivity)]
  --> u : ℝ  ⊢ u ∈ Set.Ioi 0 → u ∈ (fun t => (t ^ 2)⁻¹ - s) '' {t | 0 < t ∧ t * √s < 1}
  · intro (p : 0<u)
    --> p : 0 < u
    refine ⟨(√(u+s))⁻¹,⟨by positivity,?_⟩,?_⟩
    --> ⊢ (√(u + s))⁻¹ * √s < 1
    · rw [inv_mul_lt_one₀ (by positivity)];/-> ⊢ √s < √(u + s) -/ exact sqrt_lt_sqrt h (by linarith)
    --> ⊢ (fun t => (t ^ 2)⁻¹ - s) (√(u + s))⁻¹ = u
    · simp [sq_sqrt (add_nonneg p.le h)]
 rw [PP,←e,integral_image_eq_integral_abs_deriv_smul m (f':=fun t=> -(2/t^3)),←integral_const_mul]
 --> ⊢ ∫ (x : ℝ) in {t | 0 < t ∧ t * √s < 1}, |(-(2 / x ^ 3))| • (π * G ((x ^ 2)⁻¹ - s + s) r) = ∫ (a : ℝ) in {t | 0 < t ∧ t * √s < 1}, 2 / √π * rexp (-r ^ 2 * a ^ 2)
 · refine setIntegral_congr_fun m fun t ⟨p,_⟩=>?_
   --> t : ℝ;  x✝ : t ∈ {t | 0 < t ∧ t * √s < 1};  p : 0 < t;  right✝ : t * √s < 1
   --> ⊢ |(-(2 / t ^ 3))| • (π * G ((t ^ 2)⁻¹ - s + s) r) = 2 / √π * rexp (-r ^ 2 * t ^ 2)
   simp only [G,sub_add_cancel,inv_inv,abs_neg,smul_eq_mul]
   --> ⊢ |2 / t ^ 3| * (π * (rexp (-t ^ 2 * r ^ 2) / √(π * (t ^ 2)⁻¹) ^ 3)) = 2 / √π * rexp (-r ^ 2 * t ^ 2)
   rw [abs_of_pos (by positivity),sqrt_mul pi_pos.le,sqrt_inv,sqrt_sq p.le]
   --> ⊢ 2 / t ^ 3 * (π * (rexp (-t ^ 2 * r ^ 2) / (√π * t⁻¹) ^ 3)) = 2 / √π * rexp (-r ^ 2 * t ^ 2)
   field_simp;/-> ⊢ π = √π ^ 2 -/ rw [sq_sqrt pi_pos.le]
 --> ⊢ ∀ x ∈ {t | 0 < t ∧ t * √s < 1}, HasDerivWithinAt (fun t => (t ^ 2)⁻¹ - s) (-(2 / x ^ 3)) {t | 0 < t ∧ t * √s < 1} x
 · rintro t ⟨p,_⟩
   --> t : ℝ;  p : 0 < t;  right✝ : t * √s < 1
   --> ⊢ HasDerivWithinAt (fun t => (t ^ 2)⁻¹ - s) (-(2 / t ^ 3)) {t | 0 < t ∧ t * √s < 1} t
   exact ((((hasDerivAt_pow 2 t).inv (by positivity)).sub_const s).congr_deriv (by norm_num;field_simp)).hasDerivWithinAt
 --> ⊢ Set.InjOn (fun t => (t ^ 2)⁻¹ - s) {t | 0 < t ∧ t * √s < 1}
 · intro a p b q e
   --> a : ℝ;  p : a ∈ {t | 0 < t ∧ t * √s < 1};  b : ℝ;  q : b ∈ {t | 0 < t ∧ t * √s < 1}
   --> e : (fun t => (t ^ 2)⁻¹ - s) a = (fun t => (t ^ 2)⁻¹ - s) b  ⊢ a = b
   exact (sq_eq_sq₀ p.1.le q.1.le).1 (by simpa using e)
lemma Ce {s} (h : 0<s) (r) : CC s r=2/√π*∫ t in 0..1/√s,exp (-r^2*t^2) := by
 have := intervalIntegral.integral_comp_div (a:=0) (b:=1) (fun t=>exp (-r^2*t^2)) (sqrt_pos.2 h).ne'
 --> this : ∫ (x : ℝ) in 0..1, rexp (-r ^ 2 * (x / √s) ^ 2) = √s • ∫ (x : ℝ) in 0 / √s..1 / √s, rexp (-r ^ 2 * x ^ 2)
 simp only [div_pow,sq_sqrt h.le,zero_div,smul_eq_mul] at this
 --> this : ∫ (x : ℝ) in 0..1, rexp (-r ^ 2 * (x ^ 2 / s)) = √s * ∫ (x : ℝ) in 0..1 / √s, rexp (-r ^ 2 * x ^ 2)
 have e : boys 0 (r^2/s)=∫ t in (0:ℝ)..1,exp (-r^2*(t^2/s)) := by unfold boys;congr 1;ext t;/-> t : ℝ  ⊢ t ^ (2 * 0) * rexp (-(r ^ 2 / s) * t ^ 2) = rexp (-r ^ 2 * (t ^ 2 / s)) -/ ring_nf
 rw [CC,e,this];/-> ⊢ 2 / √π / √s * (√s * ∫ (x : ℝ) in 0..1 / √s, rexp (-r ^ 2 * x ^ 2)) = … -/ field_simp
lemma Ci {s} (h : 0<s) (r) : HI PP (fun t=>π*G (t+s) r) (CC s r) := by
 rw [Ce h];apply hi
 --> ⊢ ∫ (x : ℝ), π * G (x + s) r ∂PP = 2 / √π * ∫ (t : ℝ) in 0..1 / √s, rexp (-r ^ 2 * t ^ 2)
 · rw [chg h.le,intervalIntegral.integral_of_le (by positivity),integral_Ioc_eq_integral_Ioo]
   --> ⊢ 2 / √π * ∫ (t : ℝ) in {t | 0 < t ∧ t * √s < 1}, rexp (-r ^ 2 * t ^ 2) = 2 / √π * ∫ (t : ℝ) in Set.Ioo 0 (1 / √s), rexp (-r ^ 2 * t ^ 2) ∂volume
   simp only [←lt_div_iff₀ (sqrt_pos.2 h)];/-> ⊢ 2 / √π * ∫ (t : ℝ) in {t | 0 < t ∧ t < 1 / √s}, rexp (-r ^ 2 * t ^ 2) = … -/ rfl
 --> ⊢ 0 < 2 / √π * ∫ (t : ℝ) in 0..1 / √s, rexp (-r ^ 2 * t ^ 2)
 · exact mul_pos (by positivity) (intervalIntegral.intervalIntegral_pos_of_pos (Continuous.intervalIntegrable (by fun_prop) _ _) (fun _=>exp_pos _) (by positivity))
lemma rinv {r : ℝ} (h : 0<r) : 2/√π*∫ t in Set.Ioi 0,exp (-r^2*t^2)=1/r := by
 rw [integral_gaussian_Ioi,sqrt_div pi_pos.le,sqrt_sq h.le];field_simp
lemma Cle {s r} (h : 0<s) (p : 0<r) : CC s r≤1/r := by
 rw [←rinv p,Ce h,intervalIntegral.integral_of_le (by positivity)]
 --> ⊢ 2 / √π * ∫ (x : ℝ) in Set.Ioc 0 (1 / √s), rexp (-r ^ 2 * x ^ 2) ∂volume ≤ 2 / √π * ∫ (t : ℝ) in Set.Ioi 0, rexp (-r ^ 2 * t ^ 2)
 exact mul_le_mul_of_nonneg_left (setIntegral_mono_set (integrable_exp_neg_mul_sq (by positivity)).integrableOn (.of_forall fun _=>(exp_pos _).le) Set.Ioc_subset_Ioi_self.eventuallyLE) (by positivity)
lemma Cmono {s l r} (h : 0<s) (p : 0≤l) (q : l≤r) : l*CC s l≤r*CC s r := by
 have e (r) : r*CC s r=2/√π*∫ t in r*0..r*(1/√s),exp (-t^2) := by
  rw [Ce h,←intervalIntegral.mul_integral_comp_mul_left];simp only [mul_pow,neg_mul];/-> ⊢ r * (2 / √π * ∫ (t : ℝ) in 0..1 / √s, rexp (-(r ^ 2 * t ^ 2))) = 2 / √π * (r * ∫ (x : ℝ) in 0..1 / √s, rexp (-(r ^ 2 * x ^ 2))) -/ ring
 rw [e,e,mul_zero,mul_zero]
 exact mul_le_mul_of_nonneg_left (intervalIntegral.integral_mono_interval le_rfl (by positivity) (by gcongr) (.of_forall fun _=>(exp_pos _).le) (Continuous.intervalIntegrable (by fun_prop) _ _)) (by positivity)
lemma pp : ∀ᵐ t ∂PP,0<t := ae_restrict_mem measurableSet_Ioi
lemma GC0 {a s} (h : 0<a) (p : 0 ≤ s) (x y : Space) {f : Space → ℝ} (e : ∀ᵐ z,∫ t,π*G (t+s) ‖z-y‖ ∂PP=f z) : HI volume (fun z=>G a ‖z-x‖*f z) (CC (a+s) ‖x-y‖) := by
 refine ((Ci (by positivity) _).ton (ν:=volume) (F:=fun q : ℝ×Space=>G a ‖q.2-x‖*(π*G (q.1+s) ‖q.2-y‖)) (by unfold G;fun_prop) (fun _=>by unfold G;positivity) ?_).fub ?_
 --> ⊢ ∀ᵐ (x_1 : ℝ) ∂PP, HI volume (fun y_1 => G a ‖(x_1, y_1).2 - x‖ * (π * G ((x_1, y_1).1 + s) ‖(x_1, y_1).2 - y‖)) (π * G (x_1 + (a + s)) ‖x - y‖)
 · filter_upwards [pp] with t ht
   --> t : ℝ;  ht : 0 < t
   --> ⊢ HI volume (fun y_1 => G a ‖y_1 - x‖ * (π * G (t + s) ‖y_1 - y‖)) (π * G (t + (a + s)) ‖x - y‖)
   exact ((Gc h (b:=t+s) (by positivity) x y).mul π).c (fun _=>by ring) (by rw [add_left_comm])
 --> ⊢ (fun x_1 => ∫ (y_1 : ℝ), G a ‖(y_1, x_1).2 - x‖ * (π * G ((y_1, x_1).1 + s) ‖(y_1, x_1).2 - y‖) ∂PP) =ᵐ[volume] fun z => G a ‖z - x‖ * f z
 · filter_upwards [e] with z e
   --> z : Space;  e : ∫ (t : ℝ), π * G (t + s) ‖z - y‖ ∂PP = f z
   --> ⊢ ∫ (y_1 : ℝ), G a ‖z - x‖ * (π * G (y_1 + s) ‖z - y‖) ∂PP = G a ‖z - x‖ * f z
   rw [integral_const_mul,e]
lemma C0 (y : Space) : ∀ᵐ z : Space,∫ t,π*G (t+0) ‖z-y‖ ∂PP=1/‖z-y‖ := by
 filter_upwards [Measure.ae_ne volume y] with z h
 --> z : Space;  h : z ≠ y
 rw [chg le_rfl,←rinv (norm_sub_pos_iff.2 h)];/-> ⊢ 2 / √π * ∫ (t : ℝ) in {t | 0 < t ∧ t * √0 < 1}, rexp (-‖z - y‖ ^ 2 * t ^ 2) = 2 / √π * ∫ (t : ℝ) in Set.Ioi 0, rexp (-‖z - y‖ ^ 2 * t ^ 2) -/ simp [Set.Ioi]
lemma Cpsd {ι : Type} [Fintype ι] (c s : ι → ℝ) (x : ι → Space) (h : ∀ i,0<s i) : 0≤∑ i,∑ j,c i*c j*CC (s i+s j) ‖x i-x j‖ := by
 rw [←(HI.sum univ fun i _=>HI.sum univ fun j _=>(Ci (add_pos (h i) (h j)) ‖x i-x j‖).mul (c i*c j)).2]
 --> ⊢ 0 ≤ ∫ (x_1 : ℝ), (fun x_2 => ∑ i, ∑ i_1, c i * c i_1 * (π * G (x_2 + (s i + s i_1)) ‖x i - x i_1‖)) x_1 ∂PP
 apply integral_nonneg_of_ae
 --> ⊢ 0 ≤ᵐ[PP] fun x_1 => ∑ i, ∑ i_1, c i * c i_1 * (π * G (x_1 + (s i + s i_1)) ‖x i - x i_1‖)
 filter_upwards [pp] with t p
 --> t : ℝ;  p : 0 < t  ⊢ 0 t ≤ ∑ i, ∑ i_1, c i * c i_1 * (π * G (t + (s i + s i_1)) ‖x i - x i_1‖)
 have q i := add_pos (half_pos p) (h i)
 --> q : ∀ (i : ι), 0 < t / 2 + s i
 have k := (HI.sum univ fun i _=>HI.sum univ fun j _=>((Gc (q i) (q j) (x i) (x j)).mul π).mul (c i*c j)).2
 --> k : ∫ (x_1 : Space), (fun x_2 => ∑ i, ∑ i_1, c i * c i_1 * (π * (G (t / 2 + s i) ‖x_2 - x i‖ * G (t / 2 + s i_1) ‖x_2 - x i_1‖))) x_1 = ∑ i, ∑ i_1, c i * c i_1 * (π * G (t / 2 + s i + (t / 2 + s i_1)) ‖x i - x i_1‖)
 simp only [add_add_add_comm (t/2) _ (t/2),add_halves] at k
 --> k : ∫ (x_1 : Space), ∑ i, ∑ i_1, c i * c i_1 * (π * (G (t / 2 + s i) ‖x_1 - x i‖ * G (t / 2 + s i_1) ‖x_1 - x i_1‖)) = ∑ x_1, ∑ x_2, c x_1 * c x_2 * (π * G (t + (s x_1 + s x_2)) ‖x x_1 - x x_2‖)
 rw [←k];refine integral_nonneg fun z=>(mul_nonneg pi_pos.le (mul_self_nonneg (∑ i,c i*G (t/2+s i) ‖z-x i‖))).trans_eq ?_
 --> z : Space
 --> ⊢ π * ((∑ i, c i * G (t / 2 + s i) ‖z - x i‖) * ∑ i, c i * G (t / 2 + s i) ‖z - x i‖) = ∑ i, ∑ i_1, c i * c i_1 * (π * (G (t / 2 + s i) ‖z - x i‖ * G (t / 2 + s i_1) ‖z - x i_1‖))
 rw [sum_mul_sum];simp only [mul_sum]
 --> ⊢ ∑ x_1, ∑ i, π * (c x_1 * G (t / 2 + s x_1) ‖z - x x_1‖ * (c i * G (t / 2 + s i) ‖z - x i‖)) = …
 exact sum_congr rfl fun _ _=>sum_congr rfl fun _ _=>by ring
macro "sc" : tactic => `(tactic|refine Finset.sum_congr rfl fun _ _=>?_)
abbrev X := Fin 20 → Space
def R (a : ℕ) : Space := !₂[px a,py a,0]
lemma de (a b) : dd a b=‖R a-R b‖ := by
 unfold dd;split_ifs with h
 --> h : a = b  ⊢ 0 = ‖R a - R b‖
 · simp [h]
 --> h : ¬a = b  ⊢ √((px a - px b) ^ 2 + (py a - py b) ^ 2) = ‖R a - R b‖
 · simp [R,EuclideanSpace.norm_eq,Fin.sum_univ_three]
def V (x : X) := ∑ i,((∑ j,if j < i then 1/‖x i-x j‖ else 0)-∑ b∈range 5,ZZ b*(1/‖x i-R b‖))+nr
lemma vc {α : Type} (a : α) : ![a,a,a,a,a,a,a,a,a,a,a,a,a,a,a,a,a,a,a,a]=fun _=>a := by ext i;fin_cases i <;> rfl
lemma Ve : particles.potential=V := by
 have n : nuclei=[(ZZ 0,R 0),(ZZ 1,R 1),(ZZ 2,R 2),(ZZ 3,R 3),(ZZ 4,R 4)] := by simp [nuclei,ZZ,R,px,py]
 ext x;simp only [particles,moving,vc,V,n]
 --> x : Fin 20 → Space
 --> ⊢ ∑ x_1, (∑ x_2 < x_1, -1 * -1 / ‖x x_1 - x x_2‖ + (List.map (fun n => -1 * n.1 / ‖x x_1 - n.2‖) [(ZZ 0, R 0), (ZZ 1, R 1), (ZZ 2, R 2), (ZZ 3, R 3), (ZZ 4, R 4)]).sum) + nuclearRepulsion [(ZZ 0, R 0), (ZZ 1, R 1), (ZZ 2, R 2), (ZZ 3, R 3), (ZZ 4, R 4)] = ∑ i, ((∑ j, if j < i then 1 / ‖x i - x j‖ else 0) - ∑ b ∈ range 5, ZZ b * (1 / ‖x i - R b‖)) + nr
 refine congrArg₂ _ ?_ ?_
 --> ⊢ ∑ x_1, (∑ x_2 < x_1, -1 * -1 / ‖x x_1 - x x_2‖ + (List.map (fun n => -1 * n.1 / ‖x x_1 - n.2‖) [(ZZ 0, R 0), (ZZ 1, R 1), (ZZ 2, R 2), (ZZ 3, R 3), (ZZ 4, R 4)]).sum) = ∑ i, ((∑ j, if j < i then 1 / ‖x i - x j‖ else 0) - ∑ b ∈ range 5, ZZ b * (1 / ‖x i - R b‖))
 · sc;rw [←sum_filter,filter_gt_eq_Iio];simp [sum_range_succ];/-> x✝¹ : Fin 20;  x✝ : x✝¹ ∈ univ  ⊢ ∑ x_1 < x✝¹, ‖x x✝¹ - x x_1‖⁻¹ + (-ZZ 0 / ‖x x✝¹ - R 0‖ + (-ZZ 1 / ‖x x✝¹ - R 1‖ + (-ZZ 2 / ‖x x✝¹ - R 2‖ + (-ZZ 3 / ‖x x✝¹ - R 3‖ + -ZZ 4 / ‖x x✝¹ - R 4‖)))) = ∑ x_1 < x✝¹, ‖x x✝¹ - x x_1‖⁻¹ - (ZZ 0 * ‖x x✝¹ - R 0‖⁻¹ + ZZ 1 * ‖x x✝¹ - R 1‖⁻¹ + ZZ 2 * ‖x x✝¹ - R 2‖⁻¹ + ZZ 3 * ‖x x✝¹ - R 3‖⁻¹ + ZZ 4 * ‖x x✝¹ - R 4‖⁻¹) -/ ring
 --> ⊢ nuclearRepulsion [(ZZ 0, R 0), (ZZ 1, R 1), (ZZ 2, R 2), (ZZ 3, R 3), (ZZ 4, R 4)] = nr
 · simp [nuclearRepulsion,nr,sum_range_succ,de];ring
def ee (k : Fin 3) : Space := EuclideanSpace.single k 1
def D (f : X → ℝ) (i : Fin 20) (k : Fin 3) (x : X) := fderiv ℝ f x (Pi.single i (ee k))
def T (f : X → ℝ) (x : X) := ∑ i,∑ k,D f i k x^2/2
lemma Ee (f) : particles.energy f=∫ x,T f x+V x*f x^2 := by
 rw [Particles.energy,Ve];/-> ⊢ ∫ (x : Fin 20 → Space), kinetic particles.mass f x + V x * f x ^ 2 = ∫ (x : X), T f x + V x * f x ^ 2 -/ simp only [particles,moving,vc,kinetic,mul_one,T,D,ee]
notation "Sm" => ContDiff ℝ (⊤:ℕ∞)
lemma Dc {f} (h : Sm f) (i k) : Continuous (D f i k) := (h.continuous_fderiv (by simp)).clm_apply continuous_const
lemma Dl {f} (h : Sm f) (i k x) : HasDerivAt (fun t : ℝ=>f (x+t•(Pi.single i (ee k):X))) (D f i k x) 0 := (h.differentiable (by simp) x).hasFDerivAt.hasLineDerivAt _
lemma nl (z y : Space) (k) : HasDerivAt (fun t : ℝ=>‖z+t•ee k-y‖^2) (2*(z-y) k) 0 := by
 refine ((((hasDerivAt_id' (0:ℝ)).smul_const (ee k)).const_add z).sub_const y).norm_sq.congr_deriv ?_
 --> ⊢ 2 * inner ℝ (z + 0 • ee k - y) (1 • ee k) = 2 * (z - y).ofLp k
 simp [ee,EuclideanSpace.inner_single_right]
lemma ns (z : Space) : ∑ k,z k^2=‖z‖^2 := by simp [EuclideanSpace.norm_sq_eq]
lemma nsm (y : Space) : Sm fun z=>‖z-y‖^2 := (contDiff_id.sub contDiff_const).norm_sq ℝ
def gg (i k : ℕ) (z : Space) := uc i k*G (ua i k) ‖z-R (own i)‖/√(nm i)
def U (i : ℕ) (z : Space) := ∑ k∈range 9,gg i k z
def U1 (i : ℕ) (z : Space) := ∑ k∈range 9,gg i k z*(-2/ua i k)
lemma Us (i) : Sm (U i) := ContDiff.sum fun _ _=>(contDiff_const.mul ((contDiff_const.mul (nsm _)).exp.div_const _)).div_const _
@[fun_prop] lemma Um (i) : Measurable (U i) := (Us i).continuous.measurable
lemma Ul (i z k) : HasDerivAt (fun t : ℝ=>U i (z+t•ee k)) (U1 i z*(z-R (own i)) k) 0 := by
 rw [U1,sum_mul]
 --> ⊢ HasDerivAt (fun t => U i (z + t • ee k)) (∑ i_1 ∈ range 9, gg i i_1 z * (-2 / ua i i_1) * (z - R (own i)).ofLp k) 0
 refine HasDerivAt.fun_sum fun l _=>(((((nl z _ k).const_mul _).exp.div_const _).const_mul _).div_const _).congr_deriv ?_
 --> l : ℕ;  x✝ : l ∈ range 9
 --> ⊢ uc i l * (rexp (-(ua i l)⁻¹ * ‖z + 0 • ee k - R (own i)‖ ^ 2) * (-(ua i l)⁻¹ * (2 * (z - R (own i)).ofLp k)) / √(π * ua i l) ^ 3) / √(nm i) = gg i l z * (-2 / ua i l) * (z - R (own i)).ofLp k
 simp only [gg,G,zero_smul,add_zero];/-> ⊢ uc i l * (rexp (-(ua i l)⁻¹ * ‖z - R (own i)‖ ^ 2) * … / √(π * ua i l) ^ 3) / √(nm i) = uc i l * (rexp (-(ua i l)⁻¹ * ‖z - R (own i)‖ ^ 2) / √(π * ua i l) ^ 3) / √(nm i) * (-2 / ua i l) * (z - R (own i)).ofLp k -/ ring
def P (x : X) := ∏ i : Fin 20,U i (x i)
lemma Ps : Sm P := contDiff_prod fun i _=>(Us i).comp (contDiff_apply ℝ Space i)
def mu (i : Fin 20) : Measure Space := volume.withDensity fun z=>.ofReal (U i z^2)
lemma hden {α : Type} [MeasurableSpace α] {μ : Measure α} {u f : α → ℝ} {a} (m : Measurable u) : HI (μ.withDensity fun z=>.ofReal (u z^2)) f a ↔ HI μ (fun z=>u z^2*f z) a := by
 unfold HI
 --> ⊢ Integrable f … ∧ (∫ (x : α), f x ∂μ.withDensity fun z => ENNReal.ofReal (u z ^ 2)) = a ↔ Integrable (fun z => u z ^ 2 * f z) μ ∧ ∫ (x : α), (fun z => u z ^ 2 * f z) x ∂μ = a
 rw [integrable_withDensity_iff_integrable_smul' (by fun_prop) (by simp),integral_withDensity_eq_integral_toReal_smul (by fun_prop) (by simp)]
 --> ⊢ Integrable (fun x => (ENNReal.ofReal (u x ^ 2)).toReal • f x) μ ∧ ∫ (x : α), (ENNReal.ofReal (u x ^ 2)).toReal • f x ∂μ = a ↔ …
 simp only [ENNReal.toReal_ofReal (sq_nonneg _),smul_eq_mul]
lemma HI.mp {α β : Type} [MeasurableSpace α] [MeasurableSpace β] {μ ν a f} {g : α → β} (h : HI ν f a) (m : MeasurePreserving g μ ν) : HI μ (fun x=>f (g x)) a := by
 refine ⟨m.integrable_comp_of_integrable h.1,?_⟩
 --> ⊢ ∫ (x : α), (fun x => f (g x)) x ∂μ = a
 rw [←m.map_eq] at h
 --> h : HI (Measure.map g μ) f a
 rw [←h.2,integral_map m.aemeasurable h.1.1]
section
variable (F : Facts)
include F
lemma ap (i : Fin 20) {k} (h : k∈range 9) : 0<ua i k := (F.2.1 i i.2 k (mem_range.1 h)).2
lemma ucp (i : Fin 20) {k} (h : k∈range 9) : 0<uc i k := (F.2.1 i i.2 k (mem_range.1 h)).1
lemma wp (i : Fin 20) {k l} (h : k∈range 9) (g : l∈range 9) : 0<wd i k l := by
 have := ap F i h;have := ap F i g;unfold wd;/-> this✝ : 0 < ua (↑i) k;  this : 0 < ua (↑i) l  ⊢ 0 < ua (↑i) k * ua (↑i) l / (ua (↑i) k + ua (↑i) l) -/ positivity
lemma np (i : Fin 20) : 0<nm i := sum_pos (fun k h=>sum_pos (fun l g=>by
 --> ⊢ 0 < ov (↑i) k l
 have := ap F i h;have := ap F i g;have := ucp F i h;have := ucp F i g;unfold ov;positivity) (by simp)) (by simp)
lemma Up (i : Fin 20) (z) : 0<U i z := sum_pos (fun k h=>by
 --> ⊢ 0 < gg (↑i) k z
 have := ap F i h;have := ucp F i h;have := np F i;unfold gg G;positivity) (by simp)
lemma Pp (x) : 0<P x := prod_pos fun i _=>Up F i _
lemma g2 (i : Fin 20) {k l} (h : k∈range 9) (g : l∈range 9) (z) : gg i k z*gg i l z=wt i k l*G (wd i k l) ‖z-R (own i)‖ := by
 rw [gg,gg,div_mul_div_comm,mul_self_sqrt (np F i).le,mul_mul_mul_comm,GG (ap F i h) (ap F i g),G]
 --> ⊢ uc (↑i) k * uc (↑i) l * (rexp (-(ua (↑i) k + ua (↑i) l)⁻¹ * ‖R (own ↑i) - R (own ↑i)‖ ^ 2) / √(π * (ua (↑i) k + ua (↑i) l)) ^ 3 * G (ua (↑i) k * ua (↑i) l / (ua (↑i) k + ua (↑i) l)) ‖z - (R (own ↑i) - (ua (↑i) k / (ua (↑i) k + ua (↑i) l)) • (R (own ↑i) - R (own ↑i)))‖) / nm ↑i = …
 simp [wt,ov,wd];/-> ⊢ uc (↑i) k * uc (↑i) l * ((√(π * (ua (↑i) k + ua (↑i) l)) ^ 3)⁻¹ * G … ‖z - R (own ↑i)‖) / nm ↑i = uc (↑i) k * uc (↑i) l / √(π * (ua (↑i) k + ua (↑i) l)) ^ 3 / nm ↑i * G (ua (↑i) k * ua (↑i) l / (ua (↑i) k + ua (↑i) l)) ‖z - R (own ↑i)‖ -/ ring
lemma Ui (i : Fin 20) {f : Space → ℝ} {v : ℝ → ℝ} (h : ∀ a,0<a → HI volume (fun z=>G a ‖z-R (own i)‖*f z) (v a)) : HI (mu i) f (∑ k∈range 9,∑ l∈range 9,wt i k l*v (wd i k l)) := by
 refine (hden (Um i)).2 ((HI.sum _ fun k p=>HI.sum _ fun l q=>(h _ (wp F i p q)).mul (wt i k l)).c (fun z=>?_) rfl)
 --> z : Space
 --> ⊢ ∑ i_1 ∈ range 9, ∑ i_2 ∈ range 9, wt (↑i) i_1 i_2 * (G (wd (↑i) i_1 i_2) ‖z - R (own ↑i)‖ * f z) = U (↑i) z ^ 2 * f z
 rw [sq,U,sum_mul_sum];simp only [sum_mul];sc;sc
 --> x✝³ : ℕ;  x✝² : x✝³ ∈ range 9;  x✝¹ : ℕ;  x✝ : x✝¹ ∈ range 9
 --> ⊢ wt (↑i) x✝³ x✝¹ * (G (wd (↑i) x✝³ x✝¹) ‖z - R (own ↑i)‖ * f z) = gg (↑i) x✝³ z * gg (↑i) x✝¹ z * f z
 rw [g2 F i (by assumption) (by assumption)];/-> ⊢ … = wt (↑i) x✝³ x✝¹ * G (wd (↑i) x✝³ x✝¹) ‖z - R (own ↑i)‖ * f z -/ ring
lemma prob (i) : IsProbabilityMeasure (mu i) := by
 have h := (Ui F i (f:=fun _=>1) (v:=fun _=>1) fun a p=>by simpa using Gi p _).2
 --> h : ∫ (x : Space), (fun x => 1) x ∂mu i = ∑ k ∈ range 9, ∑ l ∈ range 9, wt (↑i) k l * 1
 simp only [mul_one,wt,←sum_div,integral_const,smul_eq_mul] at h
 --> h : (mu i).real Set.univ = (∑ i_1 ∈ range 9, ∑ i_2 ∈ range 9, ov (↑i) i_1 i_2) / nm ↑i
 exact ⟨(ENNReal.toReal_eq_one_iff _).1 (h.trans (div_self (np F i).ne'))⟩
lemma Uv (i : Fin 20) (y) : HI (mu i) (fun z=>1/‖z-y‖) (po i 0 ‖R (own i)-y‖) := Ui F i fun _ p=>GC0 p le_rfl _ y (C0 y)
lemma Ur (i j : Fin 20) : HI ((mu i).prod (mu j)) (fun z=>1/‖z.1-z.2‖) (rep i j) := by
 have := prob F
 --> this : ∀ (i : Fin 20), IsProbabilityMeasure (mu i)
 refine HI.ton (g:=fun z=>po j 0 ‖z-R (own j)‖) ?_ (by fun_prop) (fun _=>by positivity) (.of_forall fun z=>by simpa only [norm_sub_rev z] using Uv F j z)
 --> ⊢ HI (mu i) (fun z => po (↑j) 0 ‖z - R (own ↑j)‖) (rep ↑i ↑j)
 simp only [rep,po,add_zero,de]
 --> ⊢ HI (mu i) (fun z => ∑ x ∈ range 9, ∑ x_1 ∈ range 9, wt (↑j) x x_1 * CC (wd (↑j) x x_1) ‖z - R (own ↑j)‖) (∑ x ∈ range 9, ∑ x_1 ∈ range 9, wt (↑j) x x_1 * ∑ x_2 ∈ range 9, ∑ x_3 ∈ range 9, wt (↑i) x_2 x_3 * CC (wd (↑i) x_2 x_3 + wd (↑j) x x_1) ‖R (own ↑i) - R (own ↑j)‖)
 exact HI.sum _ fun k p=>HI.sum _ fun l q=>(Ui F i fun a h=>GC0 h (wp F j p q).le _ (R (own j)) (.of_forall fun z=>(Ci (wp F j p q) _).2)).mul _
lemma Uk (i : Fin 20) : HI (mu i) (fun z=>(U1 i z/U i z)^2*‖z-R (own i)‖^2/2) (ki i) := by
 refine (hden (Um i)).2 ((HI.sum _ fun k p=>HI.sum _ fun l q=>(Gm (wp F i p q) (R (own i))).mul (wt i k l*(2/(ua i k*ua i l)))).c (fun z=>?_) rfl)
 --> z : Space
 --> ⊢ ∑ i_1 ∈ range 9, ∑ i_2 ∈ range 9, wt (↑i) i_1 i_2 * (2 / (ua (↑i) i_1 * ua (↑i) i_2)) * (‖z - R (own ↑i)‖ ^ 2 * G (wd (↑i) i_1 i_2) ‖z - R (own ↑i)‖) = U (↑i) z ^ 2 * (… / 2)
 trans U1 i z*U1 i z*(‖z-R (own i)‖^2/2)
 --> ⊢ … = U1 (↑i) z * U1 (↑i) z * (‖z - R (own ↑i)‖ ^ 2 / 2)
 · rw [U1,sum_mul_sum];simp only [sum_mul];sc;sc
   --> x✝³ : ℕ;  x✝² : x✝³ ∈ range 9;  x✝¹ : ℕ;  x✝ : x✝¹ ∈ range 9
   --> ⊢ wt (↑i) x✝³ x✝¹ * (2 / (ua (↑i) x✝³ * ua (↑i) x✝¹)) * (‖z - R (own ↑i)‖ ^ 2 * G (wd (↑i) x✝³ x✝¹) ‖z - R (own ↑i)‖) = gg (↑i) x✝³ z * (-2 / ua (↑i) x✝³) * (gg (↑i) x✝¹ z * (-2 / ua (↑i) x✝¹)) * (‖z - R (own ↑i)‖ ^ 2 / 2)
   rw [mul_mul_mul_comm (gg _ _ _),g2 F i (by assumption) (by assumption)];/-> ⊢ … = wt (↑i) x✝³ x✝¹ * G (wd (↑i) x✝³ x✝¹) ‖z - R (own ↑i)‖ * (-2 / ua (↑i) x✝³ * (-2 / ua (↑i) x✝¹)) * (‖z - R (own ↑i)‖ ^ 2 / 2) -/ ring
 --> ⊢ U1 (↑i) z * U1 (↑i) z * (‖z - R (own ↑i)‖ ^ 2 / 2) = …
 · have := Up F i z;/-> this : 0 < U (↑i) z -/ field_simp
lemma Pin {f a} (h : HI (Measure.pi mu) f a) : HI volume (fun x=>P x^2*f x) a := by
 have := prob F
 --> this : ∀ (i : Fin 20), IsProbabilityMeasure (mu i)
 have k (i : Fin 20) : Integrable fun z=>U i z^2 := by simpa using ((hden (Um i)).1 (show HI (mu i) (fun _=>1) _ from ⟨integrable_const _,rfl⟩)).1
 refine (hden Ps.continuous.measurable).1 ?_
 --> ⊢ HI (volume.withDensity fun z => ENNReal.ofReal (P z ^ 2)) f a
 rwa [Measure.pi_eq (μ':=volume.withDensity fun z=>.ofReal (P z^2))] at h
 --> ⊢ ∀ (s : Fin 20 → Set Space), (∀ (i : Fin 20), MeasurableSet (s i)) → … (Set.univ.pi s) = ∏ i, (mu i) (s i)
 intro s m
 --> s : Fin 20 → Set Space;  m : ∀ (i : Fin 20), MeasurableSet (s i)
 rw [withDensity_apply _ (.univ_pi m),volume_pi,Measure.restrict_pi_pi]
 --> ⊢ (∫⁻ (a : Fin 20 → Space), ENNReal.ofReal (P a ^ 2) ∂Measure.pi fun i => volume.restrict (s i)) = ∏ i, (mu i) (s i)
 simp only [P,←Finset.prod_pow]
 --> ⊢ (∫⁻ (a : Fin 20 → Space), ENNReal.ofReal (∏ x, U (↑x) (a x) ^ 2) ∂…) = ∏ i, (mu i) (s i)
 rw [←ofReal_integral_eq_lintegral_ofReal (Integrable.fintype_prod fun i=>(k i).restrict) (.of_forall fun _=>prod_nonneg fun _ _=>sq_nonneg _),integral_fintype_prod_eq_prod (fun (i : Fin 20) z=>U i z^2),ENNReal.ofReal_prod_of_nonneg (fun _ _=>by positivity)]
 --> ⊢ ∏ i, ENNReal.ofReal (∫ (x : Space) in s i, U (↑i) x ^ 2) = ∏ i, (mu i) (s i)
 refine prod_congr rfl fun i _=>?_
 --> i : Fin 20;  x✝ : i ∈ univ  ⊢ ENNReal.ofReal (∫ (x : Space) in s i, U (↑i) x ^ 2) = (mu i) (s i)
 rw [mu,withDensity_apply _ (m i),ofReal_integral_eq_lintegral_ofReal (k i).restrict (.of_forall fun _=>sq_nonneg _)]
lemma PN : HI volume (fun x=>P x^2) 1 := by
 have := prob F
 --> this : ∀ (i : Fin 20), IsProbabilityMeasure (mu i)
 simpa using Pin F ⟨integrable_const 1,rfl⟩
lemma PT : HI volume (T P) (∑ i : Fin 20,ki i) := by
 have := prob F
 --> this : ∀ (i : Fin 20), IsProbabilityMeasure (mu i)
 refine (Pin F (HI.sum univ fun i _=>(Uk F i).mp (measurePreserving_eval mu i))).c (fun x=>?_) rfl
 --> x : X
 --> ⊢ P x ^ 2 * ∑ i, (U1 (↑i) (Function.eval i x) / U (↑i) (Function.eval i x)) ^ 2 * ‖Function.eval i x - R (own ↑i)‖ ^ 2 / 2 = T P x
 rw [T,mul_sum];refine sum_congr rfl fun i _=>?_
 --> i : Fin 20;  x✝ : i ∈ univ  ⊢ P x ^ 2 * (… / 2) = ∑ k, D P i k x ^ 2 / 2
 have e (x) : P x=U i (x i)*∏ j∈univ.erase i,U j (x j) := (mul_prod_erase univ (fun j : Fin 20=>U j (x j)) (mem_univ i)).symm
 have d (k) : D P i k x=U1 i (x i)*(x i-R (own i)) k*∏ j∈univ.erase i,U j (x j) := by
  refine (Dl Ps i k x).unique (((Ul i (x i) k).mul_const _).congr_of_eventuallyEq (.of_forall fun t=>?_))
  --> t : ℝ
  --> ⊢ (fun t => P (x + t • Pi.single i (ee k))) t = (fun y => U (↑i) (x i + y • ee k) * ∏ j ∈ univ.erase i, U (↑j) (x j)) t
  simp only [e];/-> ⊢ U (↑i) ((x + t • Pi.single i (ee k)) i) * ∏ j ∈ univ.erase i, U (↑j) ((x + t • Pi.single i (ee k)) j) = U (↑i) (x i + t • ee k) * ∏ j ∈ univ.erase i, U (↑j) (x j) -/ exact congrArg₂ _ (by simp) (prod_congr rfl fun j h=>by simp [ne_of_mem_erase h])
 have := Up F i (x i)
 --> this : 0 < U (↑i) (x i)
 simp only [d,e,←ns,Fin.sum_univ_three];field_simp
lemma PV : HI volume (fun x=>P x^2*V x) (upp-∑ i : Fin 20,ki i) := by
 have := prob F
 --> this : ∀ (i : Fin 20), IsProbabilityMeasure (mu i)
 have m := measurePreserving_eval mu
 --> m : ∀ (i : Fin 20), MeasurePreserving (Function.eval i) (Measure.pi mu) (mu i)
 have r (i j : Fin 20) : HI (Measure.pi mu) (fun x=>if j < i then 1/‖x i-x j‖ else 0) (if j < i then rep i j else 0) := by
  split_ifs with h
  --> h : j < i  ⊢ HI (Measure.pi mu) (fun x => 1 / ‖x i - x j‖) (rep ↑i ↑j)
  · refine (Ur F i j).mp (g:=fun x : X=>(x i,x j)) ⟨by fun_prop,?_⟩
    --> ⊢ Measure.map (fun x => (x i, x j)) (Measure.pi mu) = (mu i).prod (mu j)
    exact (((ProbabilityTheory.iIndepFun_pi (μ:=mu) (X:=fun _=>id) fun _=>aemeasurable_id).indepFun h.ne').map_prod_eq_prod_map_map (m i).aemeasurable (m j).aemeasurable).trans (congrArg₂ _ (m i).map_eq (m j).map_eq)
  --> h : ¬j < i  ⊢ HI (Measure.pi mu) (fun x => 0) 0
  · simp [HI]
 refine (Pin F ((HI.sum univ fun i _=>(HI.sum univ fun j _=>r i j).sub (HI.sum (range 5) fun b _=>((Uv F i (R b)).mp (m i)).mul (ZZ b))).add (b:=nr) ⟨integrable_const nr,by simp⟩)).c (fun _=>rfl) ?_
 --> ⊢ ∑ i, ((∑ i_1, if i_1 < i then rep ↑i ↑i_1 else 0) - ∑ i_1 ∈ range 5, ZZ i_1 * po (↑i) 0 ‖R (own ↑i) - R i_1‖) + nr = upp - ∑ i, ki ↑i
 simp only [upp,Finset.sum_range (n:=20),sum_add_distrib,de,Fin.lt_def];/-> ⊢ ∑ x, ((∑ x_1, if ↑x_1 < ↑x then rep ↑x ↑x_1 else 0) - ∑ i ∈ range 5, ZZ i * po (↑x) 0 ‖R (own ↑x) - R i‖) + nr = ∑ x, ki ↑x + ∑ x, ((∑ x_1, if ↑x_1 < ↑x then rep ↑x ↑x_1 else 0) - ∑ i ∈ range 5, ZZ i * po (↑x) 0 ‖R (own ↑x) - R i‖) + nr - ∑ x, ki ↑x -/ ring
end
lemma ics {f g : X → ℝ} (h : HasCompactSupport f) (c : Continuous g) (z : ∀ x,f x=0 → g x=0) : Integrable g := c.integrable_of_hasCompactSupport (h.mono fun x=>mt (z x))
lemma loc (F : Facts) {f g : X → ℝ} (s : Sm f) (c : HasCompactSupport f) (h : Integrable fun x=>P x^2*g x) : Integrable fun x=>g x*f x^2 := by
 have k : Continuous fun x=>(f x/P x)^2 := (s.continuous.div Ps.continuous fun x=>(Pp F x).ne').pow 2
 obtain ⟨M,m⟩ := k.bounded_above_of_compact_support (c.mono fun x=>mt fun e=>by simp [e])
 --> M : ℝ;  m : ∀ (x : X), ‖(f x / P x) ^ 2‖ ≤ M
 refine (h.bdd_mul k.aestronglyMeasurable (.of_forall m)).congr (.of_forall fun x=>?_)
 --> x : X  ⊢ (fun x => (f x / P x) ^ 2 * (P x ^ 2 * g x)) x = (fun x => g x * f x ^ 2) x
 have := Pp F x
 --> this : 0 < P x
 dsimp only;/-> ⊢ (f x / P x) ^ 2 * (P x ^ 2 * g x) = g x * f x ^ 2 -/ field_simp
lemma tri (f : Fin 20 → Fin 20 → ℝ) (h : ∀ i j,f i j=f j i) : ∑ i,∑ j,f i j=2*(∑ i,∑ j,if j < i then f i j else 0)+∑ i,f i i := by
 trans ∑ i,∑ j,((if j < i then f i j else 0)+(if i<j then f j i else 0)+if i=j then f i j else 0)
 --> ⊢ ∑ i, ∑ j, f i j = ∑ i, ∑ j, (((if j < i then f i j else 0) + if i < j then f j i else 0) + if i = j then f i j else 0)
 · sc;sc;/-> x✝³ : Fin 20;  x✝² : x✝³ ∈ univ;  x✝¹ : Fin 20;  x✝ : x✝¹ ∈ univ  ⊢ f x✝³ x✝¹ = ((if x✝¹ < x✝³ then f x✝³ x✝¹ else 0) + if x✝³ < x✝¹ then f x✝¹ x✝³ else 0) + if x✝³ = x✝¹ then f x✝³ x✝¹ else 0 -/ grind
 --> ⊢ ∑ i, ∑ j, (((if j < i then f i j else 0) + if i < j then f j i else 0) + if i = j then f i j else 0) = …
 · simp only [sum_add_distrib,sum_ite_eq,mem_univ,if_true];rw [sum_comm (f:=fun i j=>if i<j then f j i else 0)];/-> ⊢ ((∑ x, ∑ x_1, if x_1 < x then f x x_1 else 0) + ∑ y, ∑ x, if x < y then f y x else 0) + ∑ x, f x x = (2 * ∑ x, ∑ x_1, if x_1 < x then f x x_1 else 0) + ∑ x, f x x -/ ring
abbrev Pm := Equiv.Perm (Fin 20)
lemma Vs (σ : Pm) (x : X) : V (x∘σ)=V x := by
 have t (x : X) := tri (fun i j=>1/‖x i-x j‖) fun i j=>by rw [norm_sub_rev]
 --> t : ∀ (x : X), ∑ i, ∑ j, 1 / ‖x i - x j‖ = (2 * ∑ i, ∑ j, if j < i then 1 / ‖x i - x j‖ else 0) + ∑ i, 1 / ‖x i - x i‖
 have a := t x;have b := t (x∘σ)
 --> a : ∑ i, ∑ j, 1 / ‖x i - x j‖ = (2 * ∑ i, ∑ j, if j < i then 1 / ‖x i - x j‖ else 0) + ∑ i, 1 / ‖x i - x i‖
 --> b : ∑ i, ∑ j, 1 / ‖(x ∘ ⇑σ) i - (x ∘ ⇑σ) j‖ = (2 * ∑ i, ∑ j, if j < i then 1 / ‖(x ∘ ⇑σ) i - (x ∘ ⇑σ) j‖ else 0) + ∑ i, 1 / ‖(x ∘ ⇑σ) i - (x ∘ ⇑σ) i‖
 have c : ∑ i,∑ j,1/‖x (σ i)-x (σ j)‖=∑ i,∑ j,1/‖x i-x j‖ := Fintype.sum_equiv σ _ _ fun _=>Fintype.sum_equiv σ _ _ fun _=>rfl
 have d := Equiv.sum_comp σ fun i=>∑ b∈range 5,ZZ b*(1/‖x i-R b‖)
 --> d : ∑ i, ∑ b ∈ range 5, ZZ b * (1 / ‖x (σ i) - R b‖) = ∑ i, ∑ b ∈ range 5, ZZ b * (1 / ‖x i - R b‖)
 simp only [V,sum_sub_distrib,Function.comp,sub_self] at a b ⊢;linarith
lemma HI.pm {f : X → ℝ} {a} (h : HI volume f a) (σ : Pm) : HI volume (fun x : X=>f (x∘σ)) a :=
 h.mp (volume_measurePreserving_piCongrLeft (fun _=>Space) σ).symm
lemma Tc {f} (s : Sm f) : Continuous (T f) := by have := Dc s;unfold T;/-> this : ∀ (i : Fin 20) (k : Fin 3), Continuous (D f i k)  ⊢ Continuous fun x => ∑ i, ∑ k, D f i k x ^ 2 / 2 -/ fun_prop
lemma T0 (f x) : 0≤T f x := by unfold T;/-> ⊢ 0 ≤ ∑ i, ∑ k, D f i k x ^ 2 / 2 -/ positivity
lemma symm0 (F : Facts) (A : Finset Pm) (hA : ∀ σ,σ∈A) {E} (he : upp<E) : ∃ f : X → ℝ,Sm f ∧ (∀ (σ : Pm) x,f (x∘σ)=f x) ∧ Integrable (T f) ∧ Integrable (fun x=>f x^2) ∧ Integrable (fun x=>(V x-E)*f x^2) ∧ ∫ x,T f x+(V x-E)*f x^2<0 := by
 let S (x : X) := ∑ σ∈A,P (x∘σ)^2
 have p x : 0<S x := sum_pos (fun _ _=>pow_pos (Pp F _) 2) ⟨1,hA 1⟩
 let f x := √(S x)
 have f2 x : f x^2=S x := sq_sqrt (p x).le
 have s : Sm f := (ContDiff.sum fun (σ : Pm) _=>(Ps.comp (contDiff_pi.2 fun i=>contDiff_apply ℝ Space (σ i))).pow 2).sqrt fun x=>(p x).ne'
 have d i k x : D f i k x=(∑ σ∈A,P (x∘σ)*D P (σ.symm i) k (x∘σ))/f x := by
  have l (σ : Pm) : HasDerivAt (fun t : ℝ=>P ((x+t•(Pi.single i (ee k):X))∘σ)) (D P (σ.symm i) k (x∘σ)) 0 := by
   refine (Dl Ps _ _ _).congr_of_eventuallyEq (.of_forall fun t=>congrArg P (funext fun j=>?_))
   --> t : ℝ;  j : Fin 20
   --> ⊢ ((x + t • Pi.single i (ee k)) ∘ ⇑σ) j = (x ∘ ⇑σ + t • Pi.single ((Equiv.symm σ) i) (ee k)) j
   simp [Pi.single_apply,Equiv.eq_symm_apply]
  rw [(Dl s i k x).unique ((HasDerivAt.fun_sum (u:=A) fun σ _=>(l σ).fun_pow 2).sqrt (p _).ne')]
  --> ⊢ (∑ i_1 ∈ A, ↑2 * P ((x + 0 • Pi.single i (ee k)) ∘ ⇑i_1) ^ (2 - 1) * D P ((Equiv.symm i_1) i) k (x ∘ ⇑i_1)) / (2 * √(∑ i_1 ∈ A, P ((x + 0 • Pi.single i (ee k)) ∘ ⇑i_1) ^ 2)) = …
  simp only [zero_smul,add_zero,Nat.reduceSub,pow_one,mul_assoc,←mul_sum,f,S];/-> ⊢ (↑2 * ∑ i_1 ∈ A, P (x ∘ ⇑i_1) * …) / (2 * √(∑ x_1 ∈ A, P (x ∘ ⇑x_1) ^ 2)) = … / √(∑ σ ∈ A, P (x ∘ ⇑σ) ^ 2) -/ ring
 have b x : T f x≤∑ σ∈A,T P (x∘σ) := by
  trans ∑ i,∑ k,∑ σ∈A,D P (σ.symm i) k (x∘σ)^2/2
  --> ⊢ T f x ≤ ∑ i, ∑ k, ∑ σ ∈ A, D P ((Equiv.symm σ) i) k (x ∘ ⇑σ) ^ 2 / 2
  · refine sum_le_sum fun i _=>sum_le_sum fun k _=>?_
    --> i : Fin 20;  x✝¹ : i ∈ univ;  k : Fin 3;  x✝ : k ∈ univ
    --> ⊢ D f i k x ^ 2 / 2 ≤ ∑ σ ∈ A, D P ((Equiv.symm σ) i) k (x ∘ ⇑σ) ^ 2 / 2
    rw [←sum_div,div_le_div_iff_of_pos_right two_pos,d,div_pow,f2,div_le_iff₀' (p x)]
    --> ⊢ (∑ σ ∈ A, P (x ∘ ⇑σ) * D P ((Equiv.symm σ) i) k (x ∘ ⇑σ)) ^ 2 ≤ S x * ∑ i_1 ∈ A, D P ((Equiv.symm i_1) i) k (x ∘ ⇑i_1) ^ 2
    exact sum_mul_sq_le_sq_mul_sq _ _ _
  --> ⊢ ∑ i, ∑ k, ∑ σ ∈ A, D P ((Equiv.symm σ) i) k (x ∘ ⇑σ) ^ 2 / 2 ≤ ∑ σ ∈ A, T P (x ∘ ⇑σ)
  · simp only [sum_comm (t:=A)];apply le_of_eq;/-> ⊢ ∑ y ∈ A, ∑ x_1, ∑ x_2, D P ((Equiv.symm y) x_1) x_2 (x ∘ ⇑y) ^ 2 / 2 = ∑ σ ∈ A, T P (x ∘ ⇑σ) -/ refine sum_congr rfl fun σ _=>Fintype.sum_equiv σ.symm _ _ fun _=>rfl
 have t := HI.sum A fun σ _=>(PT F).pm σ
 --> t : HI volume (fun x => ∑ i ∈ A, T P (x ∘ ⇑i)) (∑ i ∈ A, ∑ i, ki ↑i)
 have it : Integrable (T f) := t.1.mono' (Tc s).aestronglyMeasurable (.of_forall fun x=>by rw [norm_of_nonneg (T0 _ _)];/-> x : X  ⊢ T f x ≤ ∑ i ∈ A, T P (x ∘ ⇑i) -/ exact b x)
 have v := (HI.sum A fun σ _=>((PV F).sub ((PN F).mul E)).pm σ).c (g:=fun x=>(V x-E)*f x^2) (fun x=>by simp only [f2,S,mul_sum,Vs];sc;ring) rfl
 --> v : HI volume (fun x => (V x - E) * f x ^ 2) (∑ i ∈ A, (upp - ∑ i, ki ↑i - E * 1))
 refine ⟨f,s,fun σ x=>congrArg Real.sqrt (sum_equiv (Equiv.mulLeft σ) (by simp [hA]) fun _ _=>rfl),it,?_,v.1,?_⟩
 --> ⊢ Integrable (fun x => f x ^ 2) volume
 · simp only [f2];/-> ⊢ Integrable (fun x => S x) volume -/ exact (HI.sum A fun σ _=>(PN F).pm σ).1
 --> ⊢ ∫ (x : X), T f x + (V x - E) * f x ^ 2 < 0
 · have := integral_mono it t.1 b
   --> this : ∫ (x : X), T f x ≤ ∫ (x : X), ∑ i ∈ A, T P (x ∘ ⇑i)
   rw [t.2] at this;rw [integral_add it v.1,v.2]
   --> this : ∫ (x : X), T f x ≤ ∑ i ∈ A, ∑ i, ki ↑i
   --> ⊢ (∫ (a : X), T f a) + ∑ i ∈ A, (upp - ∑ i, ki ↑i - E * 1) < 0
   refine (add_le_add this le_rfl).trans_lt ?_
   --> ⊢ ∑ i ∈ A, ∑ i, ki ↑i + ∑ i ∈ A, (upp - ∑ i, ki ↑i - E * 1) < 0
   rw [←sum_add_distrib];/-> ⊢ ∑ x ∈ A, (∑ i, ki ↑i + (upp - ∑ i, ki ↑i - E * 1)) < 0 -/ exact sum_neg (fun _ _=>by linarith) ⟨1,hA 1⟩
lemma bump : ∃ c : X → ℝ,Sm c ∧ HasCompactSupport c ∧ c 0=1 ∧ ∀ (σ : Pm) x,c (x∘σ)=c x := …  -- left out, as it's much like another proof
lemma Di {f} (s : Sm f) (c : HasCompactSupport f) (i k) : Integrable fun x=>D f i k x^2/2 :=
 ics (f:=D f i k) (c.fderiv_apply ℝ _) (((Dc s i k).pow 2).div_const 2) fun x h=>by simp [h]
lemma Ti {f} (s : Sm f) (c : HasCompactSupport f) : HI volume (T f) (∑ i,∑ k,∫ x,D f i k x^2/2) := HI.sum _ fun i _=>HI.sum _ fun k _=>⟨Di s c i k,rfl⟩
lemma cut (F : Facts) {E} (he : upp<E) : ∃ f : X → ℝ,Sm f ∧ HasCompactSupport f ∧ (∀ (σ : Pm) x,f (x∘σ)=f x) ∧ ∫ x,T f x+(V x-E)*f x^2<0 := by
 obtain ⟨f,s,sy,it,i2,iv,ng⟩ := symm0 F univ mem_univ he
 --> f : X → ℝ;  s : ContDiff ℝ (↑⊤) f;  sy : ∀ (σ : Pm) (x : Fin 20 → Space), f (x ∘ ⇑σ) = f x
 --> it : Integrable (T f) volume;  i2 : Integrable (fun x => f x ^ 2) volume
 --> iv : Integrable (fun x => (V x - E) * f x ^ 2) volume
 --> ng : ∫ (x : X), T f x + (V x - E) * f x ^ 2 < 0
 obtain ⟨c,cs,cc,c0,cy⟩ := bump
 --> c : X → ℝ;  cs : ContDiff ℝ (↑⊤) c;  cc : HasCompactSupport c;  c0 : c 0 = 1
 --> cy : ∀ (σ : Pm) (x : Fin 20 → Space), c (x ∘ ⇑σ) = c x
 let g (t : ℝ) (x : X) := c (t•x)*f x
 have gs t : Sm (g t) := (cs.comp (contDiff_const_smul t)).mul s
 have d t i k x : D (g t) i k x=t*D c i k (t•x)*f x+c (t•x)*D f i k x := by
  have l := (cs.differentiable (by simp) _).hasFDerivAt.comp_hasDerivAt (0:ℝ) ((((hasDerivAt_id' (0:ℝ)).smul_const (Pi.single i (ee k):X)).const_add x).const_smul t)
  --> l : HasDerivAt (c ∘ (t • fun x_1 => x + x_1 • Pi.single i (ee k))) ((fderiv ℝ c ((t • fun x_1 => x + x_1 • Pi.single i (ee k)) 0)) (t • 1 • Pi.single i (ee k))) 0
  rw [(Dl (gs t) i k x).unique (l.mul (Dl s i k x))];/-> ⊢ (fderiv ℝ c ((t • fun x_1 => x + x_1 • Pi.single i (ee k)) 0)) (t • 1 • Pi.single i (ee k)) * f (x + 0 • Pi.single i (ee k)) + (c ∘ (t • fun x_1 => x + x_1 • Pi.single i (ee k))) 0 * D f i k x = … -/ simp [D]
 have c1 := cs.continuous;have f1 := s.continuous;have c2 := Dc cs
 --> c1 : Continuous c;  f1 : Continuous f;  c2 : ∀ (i : Fin 20) (k : Fin 3), Continuous (D c i k)
 obtain ⟨M,m⟩ := (show Continuous fun x=>c x^2 by fun_prop).bounded_above_of_compact_support (cc.mono fun x=>mt fun e=>by simp [e])
 --> M : ℝ;  m : ∀ (x : X), ‖c x ^ 2‖ ≤ M
 obtain ⟨N,n⟩ := (Tc cs).bounded_above_of_compact_support ((cc.fderiv ℝ).mono fun x=>mt fun e=>by simp [T,D,e])
 --> N : ℝ;  n : ∀ (x : X), ‖T c x‖ ≤ N
 have k : ContinuousAt (fun t=>∫ x,T (g t) x+c (t•x)^2*((V x-E)*f x^2)) 0 := by
  apply continuousAt_of_dominated (bound:=fun x=>N*(2*f x^2)+M*(2*T f x)+M*‖(V x-E)*f x^2‖)
  --> ⊢ ∀ᶠ (x : ℝ) in 𝓝 0, AEStronglyMeasurable (fun a => T (g x) a + c (x • a) ^ 2 * ((V a - E) * f a ^ 2)) volume
  · exact .of_forall fun t=>(Tc (gs t)).aestronglyMeasurable.add ((show Continuous fun x=>c (t•x)^2 by fun_prop).aestronglyMeasurable.mul iv.1)
  --> ⊢ ∀ᶠ (x : ℝ) in 𝓝 0, ∀ᵐ (a : X), ‖T (g x) a + c (x • a) ^ 2 * ((V a - E) * f a ^ 2)‖ ≤ N * (2 * f a ^ 2) + M * (2 * T f a) + M * ‖(V a - E) * f a ^ 2‖
  · filter_upwards [Ioo_mem_nhds (neg_one_lt_zero) (one_pos (α:=ℝ))] with t ht
    --> t : ℝ;  ht : t ∈ Set.Ioo (-1) 1
    --> ⊢ ∀ᵐ (a : X), ‖T (g t) a + c (t • a) ^ 2 * ((V a - E) * f a ^ 2)‖ ≤ …
    have t2 : t^2≤1 := by nlinarith [ht.1,ht.2]
    refine .of_forall fun x=>norm_add_le_of_le ?_ (norm_mul_le_of_le (m _) le_rfl)
    --> x : X  ⊢ ‖T (g t) x‖ ≤ N * (2 * f x ^ 2) + M * (2 * T f x)
    rw [norm_of_nonneg (T0 _ _)]
    --> ⊢ T (g t) x ≤ N * (2 * f x ^ 2) + M * (2 * T f x)
    trans T c (t•x)*(2*f x^2)+c (t•x)^2*(2*T f x)
    --> ⊢ T (g t) x ≤ T c (t • x) * (2 * f x ^ 2) + c (t • x) ^ 2 * (2 * T f x)
    · simp only [T,sum_mul,mul_sum,←sum_add_distrib,d]
      --> ⊢ ∑ x_1, ∑ x_2, (t * D c x_1 x_2 (t • x) * f x + c (t • x) * D f x_1 x_2 x) ^ 2 / 2 ≤ ∑ x_1, ∑ x_2, (D c x_1 x_2 (t • x) ^ 2 / 2 * (2 * f x ^ 2) + c (t • x) ^ 2 * (2 * (D f x_1 x_2 x ^ 2 / 2)))
      refine sum_le_sum fun i _=>sum_le_sum fun k _=>?_
      --> i : Fin 20;  x✝¹ : i ∈ univ;  k : Fin 3;  x✝ : k ∈ univ
      --> ⊢ (t * D c i k (t • x) * f x + c (t • x) * D f i k x) ^ 2 / 2 ≤ D c i k (t • x) ^ 2 / 2 * (2 * f x ^ 2) + c (t • x) ^ 2 * (2 * (D f i k x ^ 2 / 2))
      nlinarith only [sq_nonneg (t*D c i k (t•x)*f x-c (t•x)*D f i k x),mul_le_mul_of_nonneg_right t2 (sq_nonneg (D c i k (t•x)*f x))]
    --> ⊢ T c (t • x) * (2 * f x ^ 2) + c (t • x) ^ 2 * (2 * T f x) ≤ N * (2 * f x ^ 2) + M * (2 * T f x)
    · have := T0 f x
      --> this : 0 ≤ T f x
      gcongr
      --> ⊢ T c (t • x) ≤ N
      exacts [(le_abs_self _).trans (n _),(le_abs_self _).trans (m _)]
  --> ⊢ Integrable (fun x => N * (2 * f x ^ 2) + M * (2 * T f x) + M * ‖(V x - E) * f x ^ 2‖) volume
  · exact (((i2.const_mul 2).const_mul N).add ((it.const_mul 2).const_mul M)).add (iv.norm.const_mul M)
  --> ⊢ ∀ᵐ (a : X), ContinuousAt (fun x => T (g x) a + c (x • a) ^ 2 * ((V a - E) * f a ^ 2)) 0
  · refine .of_forall fun x=>Continuous.continuousAt ?_
    --> x : X  ⊢ Continuous fun x_1 => T (g x_1) x + c (x_1 • x) ^ 2 * ((V x - E) * f x ^ 2)
    simp only [T,d];/-> ⊢ Continuous fun x_1 => ∑ x_2, ∑ x_3, (x_1 * D c x_2 x_3 (x_1 • x) * f x + c (x_1 • x) * D f x_2 x_3 x) ^ 2 / 2 + … -/ fun_prop
 have ev := k.eventually (gt_mem_nhds (a:=0) (by simpa [T,d,c0] using ng))
 --> ev : ∀ᶠ (x : ℝ) in 𝓝 0, ∫ (x_1 : X), T (g x) x_1 + c (x • x_1) ^ 2 * ((V x_1 - E) * f x_1 ^ 2) < 0
 obtain ⟨t,p,h⟩ := ev.exists_gt
 --> t : ℝ;  p : 0 < t;  h : ∫ (x : X), T (g t) x + c (t • x) ^ 2 * ((V x - E) * f x ^ 2) < 0
 refine ⟨g t,gs t,(cc.comp_smul p.ne').mul_right,fun σ x=>congrArg₂ (·*·) (cy σ (t•x)) (sy σ x),lt_of_eq_of_lt (integral_congr_ae (.of_forall fun x=>?_)) h⟩
 --> x : X
 --> ⊢ (fun x => T (g t) x + (V x - E) * g t x ^ 2) x = T (g t) x + c (t • x) ^ 2 * ((V x - E) * f x ^ 2)
 simp only [g];/-> ⊢ T (fun x => c (t • x) * f x) x + (V x - E) * (c (t • x) * f x) ^ 2 = T (fun x => c (t • x) * f x) x + … -/ ring
lemma upper (F : Facts) {E} (he : upp<E) : ∃ f,particles.IsState f ∧ particles.energy f<E := by
 obtain ⟨f,s,c,y,h⟩ := cut F he
 --> f : X → ℝ;  s : ContDiff ℝ (↑⊤) f;  c : HasCompactSupport f
 --> y : ∀ (σ : Pm) (x : Fin 20 → Space), f (x ∘ ⇑σ) = f x;  h : ∫ (x : X), T f x + (V x - E) * f x ^ 2 < 0
 have i : Integrable fun x=>f x^2 := ics c (s.continuous.pow 2) fun x h=>by simp [h]
 have p : 0<∫ x,f x^2 := by
  obtain ⟨x,hx⟩ : ∃ x,f x≠0 := by
   by_contra! z
   --> z : ∀ (x : X), f x = 0  ⊢ False
   rw [funext z] at h;/-> h : ∫ (x : X), T (fun x => 0) x + (V x - E) * (fun x => 0) x ^ 2 < 0 -/ simp [T,D] at h
  exact integral_pos_of_integrable_nonneg_nonzero (x:=x) (s.continuous.pow 2) i (fun _=>sq_nonneg _) (pow_ne_zero 2 hx)
 obtain ⟨a,a0,a1⟩ : ∃ a : ℝ,0<a^2 ∧ a^2*∫ x,f x^2=1 := ⟨(√(∫ x,f x^2))⁻¹,by rw [inv_pow,sq_sqrt p.le];/-> ⊢ 0 < (∫ (x : X), f x ^ 2)⁻¹ ∧ (∫ (x : X), f x ^ 2)⁻¹ * ∫ (x : X), f x ^ 2 = 1 -/ exact ⟨inv_pos.2 p,inv_mul_cancel₀ p.ne'⟩⟩
 have gs : Sm fun x=>a*f x := contDiff_const.mul s
 have d i k x := (Dl gs i k x).unique ((Dl s i k x).const_mul a)
 --> d : ∀ (i : Fin 20) (k : Fin 3) (x : Fin 20 → Space), D (fun x => a * f x) i k x = a * D f i k x
 refine ⟨_,⟨gs,c.mul_left,?_,by simpa only [mul_pow,integral_const_mul] using a1⟩,?_⟩
 --> ⊢ particles.Allowed fun x => a * f x
 · simp only [particles,moving,vc];/-> ⊢ ∀ (i j : Fin 20), i ≠ j → True → ∀ (x : Fin 20 → Space), a * f (x ∘ ⇑(Equiv.swap i j)) = if 0 ∈ [0] then a * f x else -(a * f x) -/ simp [y]
 --> ⊢ (particles.energy fun x => a * f x) < E
 have j : Integrable fun x=>T f x+(V x-E)*f x^2 := by
  simp only [sub_mul];/-> ⊢ Integrable (fun x => T f x + (V x * f x ^ 2 - E * f x ^ 2)) volume -/ exact (Ti s c).1.add ((loc F s c (PV F).1).sub (i.const_mul E))
 rw [Ee,(((HI.add ⟨j,rfl⟩ (HI.mul ⟨i,rfl⟩ E)).mul (a^2)).c (g:=fun x=>T (fun x=>a*f x) x+V x*(a*f x)^2) (fun x=>by simp only [T,d,mul_pow,mul_div_assoc,←mul_sum];ring) rfl).2,mul_add,mul_left_comm,a1]
 --> ⊢ (a ^ 2 * ∫ (x : X), T f x + (V x - E) * f x ^ 2) + E * 1 < E
 linarith [mul_neg_of_pos_of_neg a0 h]
lemma mml {q l h x} (a : l≤x) (b : x≤h) : mm q l h≤q*x := by
 rcases le_total 0 q with p|p
 · exact (min_le_left _ _).trans (by nlinarith)
 · exact (min_le_right _ _).trans (by nlinarith)
def Y (b : ℕ) (W r : ℝ) := ∑ k∈range 5,cp b k*exp (-ze b k*r)*(W+(ze b k/r-ze b k^2/2))
def WW (s : ℝ) (z : Space) := ∑ b∈range 5,QQ b s ‖z-R b‖/‖z-R b‖+(en-CC (s+s) 0/2)
def ro (e : ℝ) (b : ℕ) (z : Space) := √(‖z-R b‖^2+e)
abbrev J := Fin 5×Fin 5
def zz (j : J) := ze j.1 j.2
def w0 (e : ℝ) (j : J) (z : Space) := cp j.1 j.2*exp (-zz j*ro e j.1 z)
def w1 (e : ℝ) (k : Fin 3) (j : J) (z : Space) := -zz j*w0 e j z*(z-R j.1) k/ro e j.1 z
def w2 (e : ℝ) (k : Fin 3) (j : J) (z : Space) := zz j*w0 e j z*((zz j+1/ro e j.1 z)*((z-R j.1) k/ro e j.1 z)^2-1/ro e j.1 z)
def L (e : ℝ) (z : Space) := ∑ j,w0 e j z/(∑ j,w0 e j z)*(zz j*(1/ro e j.1 z)-zz j^2/2)
lemma ibp {f a : X → ℝ} (s : Sm f) (c : HasCompactSupport f) (t : Sm a) (i k) : ∃ v,HI volume (fun x=>-(D a i k x+a x^2)/2*f x^2) v ∧ v≤∫ x,D f i k x^2/2 := by
 have := s.continuous;have := t.continuous;have := Dc s i k;have := Dc t i k
 --> this✝² : Continuous f;  this✝¹ : Continuous a;  this✝ : Continuous (D f i k)
 --> this : Continuous (D a i k)
 have d x : D (fun x=>f x^2) i k x=2*f x*D f i k x := by simpa using (Dl (s.pow 2) i k x).unique ((Dl s i k x).pow 2)
 have i1 : Integrable fun x=>D a i k x*f x^2 := ics c (by fun_prop) fun x h=>by simp [h]
 have i2 : Integrable fun x=>a x*D (fun x=>f x^2) i k x := ics c (by simp only [d];fun_prop) fun x h=>by simp [d,h]
 have i3 : Integrable fun x=>-(D a i k x+a x^2)/2*f x^2 := ics c (by fun_prop) fun x h=>by simp [h]
 have e : ∫ x,a x*D (fun x=>f x^2) i k x= -∫ x,D a i k x*f x^2 := integral_mul_fderiv_eq_neg_fderiv_mul_of_integrable i1 i2 (ics c (by fun_prop) fun x h=>by simp [h]) (fun x _=>t.differentiable (by simp) x) (fun x _=>(s.pow 2).differentiable (by simp) x)
 have h := HI.add ⟨i3,rfl⟩ ((HI.add ⟨i1,rfl⟩ ⟨i2,e⟩).mul (1/2))
 --> h : HI volume (fun x => -(D a i k x + a x ^ 2) / 2 * f x ^ 2 + 1 / 2 * (D a i k x * f x ^ 2 + a x * D (fun x => f x ^ 2) i k x)) ((∫ (x : X), -(D a i k x + a x ^ 2) / 2 * f x ^ 2) + 1 / 2 * ((∫ (x : X), D a i k x * f x ^ 2) + -∫ (x : X), D a i k x * f x ^ 2))
 have m := integral_mono h.1 (Di s c i k) fun x=>by simp only [d];/-> x : X  ⊢ … + 1 / 2 * (D a i k x * f x ^ 2 + a x * (2 * f x * D f i k x)) ≤ D f i k x ^ 2 / 2 -/ nlinarith only [sq_nonneg (D f i k x-a x*f x)]
 --> m : ∫ (x : X), -(D a i k x + a x ^ 2) / 2 * f x ^ 2 + 1 / 2 * (D a i k x * f x ^ 2 + a x * D (fun x => f x ^ 2) i k x) ≤ ∫ (x : X), D f i k x ^ 2 / 2
 rw [h.2] at m
 --> m : (∫ (x : X), …) + 1 / 2 * ((∫ (x : X), D a i k x * f x ^ 2) + -∫ (x : X), D a i k x * f x ^ 2) ≤ ∫ (x : X), D f i k x ^ 2 / 2
 exact ⟨_,⟨i3,rfl⟩,by linarith⟩
lemma ae1 : ∀ᵐ x : X,∀ i b,0<‖x i-R b‖ := by
 simp only [ae_all_iff,norm_sub_pos_iff];/-> ⊢ ∀ (i : Fin 20) (i_1 : ℕ), ∀ᵐ (a : X), a i ≠ R i_1 -/ exact fun i b=>Measure.ae_eval_ne (fun _ : Fin 20=>(volume : Measure Space)) i (R b)
lemma ae2 : ∀ᵐ x : X,∀ i j,j < i → 0<‖x i-x j‖ := by
 simp only [ae_all_iff];intro i j h
 --> i j : Fin 20;  h : j < i  ⊢ ∀ᵐ (a : X), 0 < ‖a i - a j‖
 let l : X →ₗ[ℝ] Space := LinearMap.proj (R:=ℝ) (φ:=fun _ : Fin 20=>Space) i-LinearMap.proj (R:=ℝ) (φ:=fun _ : Fin 20=>Space) j
 have := Measure.addHaar_submodule volume l.ker fun e=>by
  --> e : l.ker = ⊤  ⊢ False
  have : (Pi.single i (ee 0):X)∈l.ker := by rw [e];/-> ⊢ Pi.single i (ee 0) ∈ ⊤ -/ trivial
  simp [l,h.ne,ee] at this
 --> this : volume ↑l.ker = 0
 exact (measure_eq_zero_iff_ae_notMem.1 this).mono fun x h=>norm_pos_iff.2 h
section
variable (F : Facts)
include F
lemma pcl {b w t h u v r W x} (hb : b<5) (a : w≤r*W) (c : t≤r/x) (d : r≤h) (e : u≤x) (f : x≤v) : piece b w t h u v≤r*Y b W x := by
 rw [Y,mul_sum];refine sum_le_sum fun k m=>?_
 --> k : ℕ;  m : k ∈ range 5
 --> ⊢ cp b k * mm (w + ze b k * t - ze b k ^ 2 / 2 * h) (rexp (-ze b k * v)) (rexp (-ze b k * u)) ≤ r * (cp b k * rexp (-ze b k * x) * (W + (ze b k / x - ze b k ^ 2 / 2)))
 obtain ⟨-,-,p,q⟩ := F.1 b hb k (mem_range.1 m)
 --> p : 0 < cp b k;  q : 0 < ze b k
 refine (mul_le_mul_of_nonneg_left (mml (x:=exp (-ze b k*x)) (exp_le_exp.2 (by nlinarith)) (exp_le_exp.2 (by nlinarith))) p.le).trans ?_
 --> ⊢ cp b k * (… * rexp (-ze b k * x)) ≤ …
 trans cp b k*((r*W+ze b k*(r/x)-ze b k^2/2*r)*exp (-ze b k*x))
 --> ⊢ … ≤ cp b k * ((r * W + ze b k * (r / x) - ze b k ^ 2 / 2 * r) * rexp (-ze b k * x))
 · gcongr
 --> ⊢ cp b k * ((r * W + ze b k * (r / x) - ze b k ^ 2 / 2 * r) * rexp (-ze b k * x)) ≤ …
 · apply le_of_eq;/-> ⊢ cp b k * ((r * W + ze b k * (r / x) - ze b k ^ 2 / 2 * r) * rexp (-ze b k * x)) = r * (cp b k * rexp (-ze b k * x) * (W + (ze b k / x - ze b k ^ 2 / 2))) -/ ring
lemma subl (n) {b w l h u v r W x} (hb : b<5) (a : w≤r*W) (c : l≤r) (d : r≤h) (p : 0<r) (q : 0<x) (e : u≤x) (f : x≤v) : Numerics.sub n b w l h u v≤r*Y b W x := by
 induction n generalizing u v with
 --> ⊢ sub 0 b w l h u v ≤ r * Y b W x
 | zero => rw [Numerics.sub];/-> ⊢ (if 0 = 0 then piece b w (l / v) h u v else min (sub (0 - 1) b w l h u ((3 * u + v) / 4)) (sub (0 - 1) b w l h ((3 * u + v) / 4) v)) ≤ r * Y b W x -/ simpa using pcl F hb a (show l/v≤r/x by gcongr) d e f
 | succ n ih =>
  --> ih : ∀ {u v : ℝ}, u ≤ x → x ≤ v → sub n b w l h u v ≤ r * Y b W x
  --> ⊢ sub (n + 1) b w l h u v ≤ r * Y b W x
  rw [Numerics.sub];/-> ⊢ (if n + 1 = 0 then piece b w (l / v) h u v else min (sub (n + 1 - 1) b w l h u ((3 * u + v) / 4)) (sub (n + 1 - 1) b w l h ((3 * u + v) / 4) v)) ≤ r * Y b W x -/ simpa using (le_total x ((3*u+v)/4)).imp (ih e) (ih · f)
lemma cover (z : Space) (p : ∀ b,0<‖z-R b‖) : ∃ s,0<s ∧ 0≤∑ b∈range 5,Y b (WW s z) ‖z-R b‖ := by
 obtain ⟨a,ha,mn⟩ := exists_min_image (range 5) (fun b=>‖z-R b‖) (by simp)
 --> a : ℕ;  ha : a ∈ range 5;  mn : ∀ x' ∈ range 5, ‖z - R a‖ ≤ ‖z - R x'‖
 obtain ⟨⟨g0,g1,k0,k1⟩,tl,ce,-⟩ := F.2.2.2.2
 --> g0 : gr 0 = 0;  g1 : gr 60000 ≥ 100;  k0 : 0 ≤ ka;  k1 : ka ^ 2 / 2 ≤ en - 0.21 - CC 2000000000 0 / 2
 --> tl : ∀ b < 5, 0 ≤ ∑ k ∈ range 5, cp b k * rexp (-ze b k * 100) * (ka ^ 2 / 2 - ze b k ^ 2 / 2)
 --> ce : ∀ j < 60000, ∀ a < 5, 0 ≤ gr j ∧ 0 < sm a j ∧ (∀ b < 5, a = b ∨ 0 < near a b (gr j) (gr (j + 1))) ∧ 0 ≤ cell (dep j) a (sm a j) (gr j) (gr (j + 1))
 have ps {b k} (m : b∈range 5) (n : k∈range 5) := F.1 b (mem_range.1 m) k (mem_range.1 n)
 --> ps : ∀ {b k : ℕ}, b ∈ range 5 → k ∈ range 5 → 0 < cq b k ∧ 0 < sq0 b k ∧ 0 < cp b k ∧ 0 < ze b k
 have qm {b s l r} (m : b∈range 5) (hs : 0<s) (h : 0≤l) (g : l≤r) : QQ b s l≤QQ b s r := sub_le_sub_right (sum_le_sum fun k n=>mul_le_mul_of_nonneg_left (Cmono (add_pos hs (ps m n).2.1) h g) (ps m n).1.le) _
 have pa := p a
 --> pa : 0 < ‖z - R a‖
 rcases le_or_gt 100 ‖z-R a‖ with h|h
 --> h : 100 ≤ ‖z - R a‖
 · have w : ka^2/2≤WW 1000000000 z := by
    have q : ∑ b∈range 5,-ZZ b/100≤∑ b∈range 5,QQ b 1000000000 ‖z-R b‖/‖z-R b‖ := sum_le_sum fun b m=>by
     --> b : ℕ;  m : b ∈ range 5  ⊢ -ZZ b / 100 ≤ QQ b 1000000000 ‖z - R b‖ / ‖z - R b‖
     rw [le_div_iff₀ (p b)];refine le_trans ?_ (qm m (by norm_num) le_rfl (p b).le)
     --> ⊢ -ZZ b / 100 * ‖z - R b‖ ≤ QQ b 1000000000 0
     have : 0≤ZZ b := by unfold ZZ;/-> ⊢ 0 ≤ ↑(if b = 0 then 7 else if b = 1 then 5 else 3) -/ split_ifs <;> norm_num
     simp [QQ];/-> ⊢ -ZZ b / 100 * ‖z - R b‖ ≤ -ZZ b -/ nlinarith [mn b m]
    have : ∑ b∈range 5,-ZZ b/100= -0.21 := by norm_num [sum_range_succ,ZZ]
    rw [WW,show (1000000000+1000000000:ℝ)=2000000000 by norm_num];/-> ⊢ ka ^ 2 / 2 ≤ ∑ b ∈ range 5, QQ b 1000000000 ‖z - R b‖ / ‖z - R b‖ + (en - CC 2000000000 0 / 2) -/ linarith
   refine ⟨1000000000,by norm_num,sum_nonneg fun b m=>(mul_nonneg (tl b (mem_range.1 m)) (exp_pos (-ka*(‖z-R b‖-100))).le).trans ?_⟩
   --> b : ℕ;  m : b ∈ range 5
   --> ⊢ (∑ k ∈ range 5, cp b k * rexp (-ze b k * 100) * (ka ^ 2 / 2 - ze b k ^ 2 / 2)) * rexp (-ka * (‖z - R b‖ - 100)) ≤ Y b (WW 1000000000 z) ‖z - R b‖
   rw [sum_mul];refine sum_le_sum fun k n=>?_
   --> k : ℕ;  n : k ∈ range 5
   --> ⊢ … * rexp (-ka * (‖z - R b‖ - 100)) ≤ cp b k * rexp (-ze b k * ‖z - R b‖) * (WW 1000000000 z + (ze b k / ‖z - R b‖ - ze b k ^ 2 / 2))
   obtain ⟨-,-,c,q⟩ := ps m n
   --> c : 0 < cp b k;  q : 0 < ze b k
   have hr := h.trans (mn b m)
   --> hr : 100 ≤ ‖z - R b‖
   generalize ‖z-R b‖=r at hr ⊢
   --> r : ℝ;  hr : 100 ≤ r
   --> ⊢ … * rexp (-ka * (r - 100)) ≤ cp b k * rexp (-ze b k * r) * (WW 1000000000 z + (ze b k / r - ze b k ^ 2 / 2))
   have e : exp (-ze b k*100+-ka*(r-100))*(ka^2/2-ze b k^2/2)≤exp (-ze b k*r)*(ka^2/2-ze b k^2/2) := by
    rcases le_total ka (ze b k) with o|o
    --> o : ka ≤ ze b k
    · exact mul_le_mul_of_nonpos_right (exp_le_exp.2 (by nlinarith only [o,hr])) (by nlinarith only [o,k0])
    --> o : ze b k ≤ ka
    · exact mul_le_mul_of_nonneg_right (exp_le_exp.2 (by nlinarith only [o,hr])) (by nlinarith only [o,q])
   rw [exp_add] at e
   --> e : rexp (-ze b k * 100) * rexp (-ka * (r - 100)) * (ka ^ 2 / 2 - ze b k ^ 2 / 2) ≤ …
   trans cp b k*exp (-ze b k*r)*(ka^2/2-ze b k^2/2)
   --> ⊢ … ≤ cp b k * rexp (-ze b k * r) * (ka ^ 2 / 2 - ze b k ^ 2 / 2)
   · linarith only [mul_le_mul_of_nonneg_left e c.le]
   --> ⊢ cp b k * rexp (-ze b k * r) * (ka ^ 2 / 2 - ze b k ^ 2 / 2) ≤ …
   · exact mul_le_mul_of_nonneg_left (by linarith [show 0≤ze b k/r by positivity]) (by positivity)
 --> h : ‖z - R a‖ < 100
 have ex n : ‖z-R a‖<gr n → ∃ j<n,gr j≤‖z-R a‖ ∧ ‖z-R a‖≤gr (j+1) := by
  induction n with
  --> ⊢ ‖z - R a‖ < gr 0 → ∃ j < 0, gr j ≤ ‖z - R a‖ ∧ ‖z - R a‖ ≤ gr (j + 1)
  | zero => intro h;/-> h : ‖z - R a‖ < gr 0 -/ linarith
  | succ n ih =>
   --> ih : ‖z - R a‖ < gr n → ∃ j < n, gr j ≤ ‖z - R a‖ ∧ ‖z - R a‖ ≤ gr (j + 1)
   --> ⊢ ‖z - R a‖ < gr (n + 1) → ∃ j < n + 1, gr j ≤ ‖z - R a‖ ∧ ‖z - R a‖ ≤ gr (j + 1)
   intro h;rcases le_or_gt (gr n) ‖z-R a‖ with o|o
   --> h : ‖z - R a‖ < gr (n + 1);  o : gr n ≤ ‖z - R a‖
   · exact ⟨n,by omega,o,h.le⟩
   --> h : ‖z - R a‖ < gr (n + 1);  o : ‖z - R a‖ < gr n
   · obtain ⟨j,a,b⟩ := ih o;/-> ha : a✝ ∈ range 5;  mn : ∀ x' ∈ range 5, ‖z - R a✝‖ ≤ ‖z - R x'‖;  pa : 0 < ‖z - R a✝‖;  h✝ : ‖z - R a✝‖ < 100;  ih : ‖z - R a✝‖ < gr n → ∃ j < n, gr j ≤ ‖z - R a✝‖ ∧ ‖z - R a✝‖ ≤ gr (j + 1);  h : ‖z - R a✝‖ < gr (n + 1);  o : ‖z - R a✝‖ < gr n;  j : ℕ;  a : j < n;  b : gr j ≤ ‖z - R a✝‖ ∧ ‖z - R a✝‖ ≤ gr (j + 1)  ⊢ ∃ j < n + 1, gr j ≤ ‖z - R a✝‖ ∧ ‖z - R a✝‖ ≤ gr (j + 1) -/ exact ⟨j,by omega,b⟩
 obtain ⟨j,hj,lo,up⟩ := ex _ (h.trans_le g1)
 --> j : ℕ;  hj : j < 60000;  lo : gr j ≤ ‖z - R a‖;  up : ‖z - R a‖ ≤ gr (j + 1)
 obtain ⟨l0,s0,ne,c⟩ := ce j hj a (mem_range.1 ha)
 --> l0 : 0 ≤ gr j;  s0 : 0 < sm a j;  ne : ∀ b < 5, a = b ∨ 0 < near a b (gr j) (gr (j + 1))
 --> c : 0 ≤ cell (dep j) a (sm a j) (gr j) (gr (j + 1))
 generalize gr j=l at *
 --> l : ℝ;  lo : l ≤ ‖z - R a‖;  l0 : 0 ≤ l;  ne : ∀ b < 5, a = b ∨ 0 < near a b l (gr (j + 1))
 --> c : 0 ≤ cell (dep j) a (sm a j) l (gr (j + 1))
 generalize gr (j+1)=H at *
 --> H : ℝ;  up : ‖z - R a‖ ≤ H;  ne : ∀ b < 5, a = b ∨ 0 < near a b l H
 --> c : 0 ≤ cell (dep j) a (sm a j) l H
 generalize sm a j=s at *
 --> s : ℝ;  s0 : 0 < s;  c : 0 ≤ cell (dep j) a s l H
 have n1 b (m : b∈range 5) : near a b l H≤‖z-R b‖ := max_le (lo.trans (mn b m)) (by rw [de];/-> b : ℕ;  m : b ∈ range 5  ⊢ ‖R a - R b‖ - H ≤ ‖z - R b‖ -/ linarith [norm_sub_le_norm_sub_add_norm_sub (R a) z (R b),norm_sub_rev z (R a)])
 have n2 b : ‖z-R b‖≤dd a b+H := by rw [de];/-> ⊢ ‖z - R b‖ ≤ ‖R a - R b‖ + H -/ linarith [norm_sub_le_norm_sub_add_norm_sub z (R a) (R b)]
 have w : ∑ b∈range 5,wb a b s l H+mm (en-CC (s+s) 0/2) l H≤‖z-R a‖*WW s z := by
  rw [mul_comm,WW,add_mul,sum_mul];refine add_le_add (sum_le_sum fun b m=>?_) (mml lo up)
  --> b : ℕ;  m : b ∈ range 5  ⊢ wb a b s l H ≤ QQ b s ‖z - R b‖ / ‖z - R b‖ * ‖z - R a‖
  unfold wb;split_ifs with e
  --> e : a = b  ⊢ QQ b s l ≤ QQ b s ‖z - R b‖ / ‖z - R b‖ * ‖z - R a‖
  · subst e;rw [div_mul_cancel₀ _ pa.ne'];/-> m : a ∈ range 5  ⊢ QQ a s l ≤ QQ a s ‖z - R a‖ -/ exact qm m s0 l0 lo
  --> e : ¬a = b
  --> ⊢ mm (QQ b s (near a b l H)) (l / (dd a b + H)) (H / near a b l H) ≤ QQ b s ‖z - R b‖ / ‖z - R b‖ * ‖z - R a‖
  have n := (ne b (mem_range.1 m)).resolve_left e
  --> n : 0 < near a b l H
  rw [div_mul_eq_mul_div,mul_div_assoc]
  --> ⊢ mm (QQ b s (near a b l H)) (l / (dd a b + H)) (H / near a b l H) ≤ QQ b s ‖z - R b‖ * (‖z - R a‖ / ‖z - R b‖)
  exact (mml (div_le_div₀ pa.le lo (p b) (n2 b)) (div_le_div₀ (pa.le.trans up) up n (n1 b m))).trans (mul_le_mul_of_nonneg_right (qm m s0 n.le (n1 b m)) (by positivity))
 refine ⟨s,s0,nonneg_of_mul_nonneg_right (c.trans ?_) pa⟩
 --> ⊢ cell (dep j) a s l H ≤ ‖z - R a‖ * ∑ b ∈ range 5, Y b (WW s z) ‖z - R b‖
 rw [mul_sum,cell,tb];refine sum_le_sum fun b m=>?_
 --> b : ℕ;  m : b ∈ range 5
 --> ⊢ (if a = b then piece b (∑ b ∈ range 5, wb a b s l H + mm (en - CC (s + s) 0 / 2) l H) 1 H l H else sub (dep j) b (∑ b ∈ range 5, wb a b s l H + mm (en - CC (s + s) 0 / 2) l H) l H (near a b l H) (dd a b + H)) ≤ ‖z - R a‖ * Y b (WW s z) ‖z - R b‖
 split_ifs with e
 --> e : a = b  ⊢ … ≤ ‖z - R a‖ * Y b (WW s z) ‖z - R b‖
 · subst e;/-> m : a ∈ range 5  ⊢ piece a … 1 H l H ≤ ‖z - R a‖ * Y a (WW s z) ‖z - R a‖ -/ exact pcl F (mem_range.1 m) w (div_self pa.ne').ge up lo up
 --> e : ¬a = b  ⊢ … ≤ ‖z - R a‖ * Y b (WW s z) ‖z - R b‖
 · exact subl F _ (mem_range.1 m) w lo up pa (p b) (n1 b m) (n2 b)
lemma w0p (e j z) : 0<w0 e j z := mul_pos (F.1 _ j.1.2 _ j.2.2).2.2.1 (exp_pos _)
lemma zp (j) : 0<zz j := (F.1 _ j.1.2 _ j.2.2).2.2.2
lemma php (e z) : 0<∑ j,w0 e j z := sum_pos (fun j _=>w0p F e j z) univ_nonempty
lemma cov2 (z : Space) (p : ∀ b,0<‖z-R b‖) : ∃ s,0<s ∧ 0≤WW s z+L 0 z := by
 obtain ⟨s,a,b⟩ := cover F z p
 --> s : ℝ;  a : 0 < s;  b : 0 ≤ ∑ b ∈ range 5, Y b (WW s z) ‖z - R b‖
 refine ⟨s,a,nonneg_of_mul_nonneg_right (b.trans_eq ?_) (php F 0 z)⟩
 --> ⊢ ∑ b ∈ range 5, Y b (WW s z) ‖z - R b‖ = (∑ j, w0 0 j z) * (WW s z + L 0 z)
 simp only [L,div_mul_eq_mul_div,←sum_div]
 --> ⊢ … = (∑ j, w0 0 j z) * (WW s z + (∑ i, w0 0 i z * (zz i * (1 / ro 0 (↑i.1) z) - zz i ^ 2 / 2)) / ∑ j, w0 0 j z)
 rw [mul_add,mul_div_cancel₀ _ (php F 0 z).ne',sum_mul,←sum_add_distrib]
 --> ⊢ … = ∑ x, (w0 0 x z * WW s z + w0 0 x z * (zz x * (1 / ro 0 (↑x.1) z) - zz x ^ 2 / 2))
 simp only [Y,Finset.sum_range,Fintype.sum_prod_type,w0,zz,ro,add_zero,sqrt_sq (norm_nonneg _)];sc;sc;/-> x✝³ : Fin 5;  x✝² : x✝³ ∈ univ;  x✝¹ : Fin 5;  x✝ : x✝¹ ∈ univ  ⊢ cp ↑x✝³ ↑x✝¹ * rexp (-ze ↑x✝³ ↑x✝¹ * ‖z - R ↑x✝³‖) * (WW s z + (ze ↑x✝³ ↑x✝¹ / ‖z - R ↑x✝³‖ - ze ↑x✝³ ↑x✝¹ ^ 2 / 2)) = cp ↑x✝³ ↑x✝¹ * rexp (-ze ↑x✝³ ↑x✝¹ * ‖z - R ↑x✝³‖) * WW s z + cp ↑x✝³ ↑x✝¹ * rexp (-ze ↑x✝³ ↑x✝¹ * ‖z - R ↑x✝³‖) * (ze ↑x✝³ ↑x✝¹ * (1 / ‖z - R ↑x✝³‖) - ze ↑x✝³ ↑x✝¹ ^ 2 / 2) -/ ring
lemma ons : ∀ᵐ x : X,nr-20*en-bg/2≤∑ i,L 0 (x i)+V x := by
 filter_upwards [ae1,ae2] with x p q
 --> x : X;  p : ∀ (i : Fin 20) (b : ℕ), 0 < ‖x i - R b‖;  q : ∀ (i j : Fin 20), j < i → 0 < ‖x i - x j‖
 choose s s0 h using fun i=>cov2 F (x i) (p i)
 --> s : Fin 20 → ℝ;  s0 : ∀ (i : Fin 20), 0 < s i;  h : ∀ (i : Fin 20), 0 ≤ WW (s i) (x i) + L 0 (x i)
 let A i := ∑ j : J,cq j.1 j.2*CC (s i+sq0 j.1 j.2) ‖x i-R j.1‖
 have w i : WW (s i) (x i)=A i-∑ b∈range 5,ZZ b*(1/‖x i-R b‖)+(en-CC (s i+s i) 0/2) := by
  simp only [WW,A,Fintype.sum_prod_type,Finset.sum_range,←sum_sub_distrib,QQ,sub_div,sum_div,mul_one_div,mul_left_comm (cq _ _),mul_div_cancel_left₀ _ (p _ _).ne']
 have a := sum_nonneg fun i (_ : i∈univ)=>h i
 --> a : 0 ≤ ∑ i, (WW (s i) (x i) + L 0 (x i))
 simp only [w,sum_add_distrib,sum_sub_distrib,←sum_div,sum_const,card_univ,Fintype.card_fin,nsmul_eq_mul,Nat.cast_ofNat] at a
 --> a : 0 ≤ ∑ x, A x - ∑ x_1, ∑ b ∈ range 5, ZZ b * (1 / ‖x x_1 - R b‖) + (20 * en - (∑ i, CC (s i + s i) 0) / 2) + ∑ x_1, L 0 (x x_1)
 have b := Cpsd (ι:=Fin 20⊕J) (Sum.elim (fun _=> -1) fun j=>cq j.1 j.2) (Sum.elim s fun j=>sq0 j.1 j.2) (Sum.elim x fun j=>R j.1) (Sum.rec s0 fun j=>(F.1 _ j.1.2 _ j.2.2).2.1)
 --> b : 0 ≤ ∑ i, ∑ j, Sum.elim (fun x => -1) (fun j => cq ↑j.1 ↑j.2) i * Sum.elim (fun x => -1) (fun j => cq ↑j.1 ↑j.2) j * CC (Sum.elim s (fun j => sq0 ↑j.1 ↑j.2) i + Sum.elim s (fun j => sq0 ↑j.1 ↑j.2) j) ‖Sum.elim x (fun j => R ↑j.1) i - Sum.elim x (fun j => R ↑j.1) j‖
 simp only [Fintype.sum_sum_type,Sum.elim_inl,Sum.elim_inr,sum_add_distrib,neg_mul,mul_neg,one_mul,mul_one,neg_neg,sum_neg_distrib] at b
 --> b : 0 ≤ -(-∑ x_1, ∑ x_2, CC (s x_1 + s x_2) ‖x x_1 - x x_2‖ + ∑ a₂, ∑ x_1, cq ↑a₂.1 ↑a₂.2 * CC (sq0 ↑a₂.1 ↑a₂.2 + s x_1) ‖R ↑a₂.1 - x x_1‖) + (-∑ x_1, ∑ x_2, cq ↑x_2.1 ↑x_2.2 * CC (s x_1 + sq0 ↑x_2.1 ↑x_2.2) ‖x x_1 - R ↑x_2.1‖ + ∑ a₂, ∑ a₂_1, cq ↑a₂.1 ↑a₂.2 * cq ↑a₂_1.1 ↑a₂_1.2 * CC (sq0 ↑a₂.1 ↑a₂.2 + sq0 ↑a₂_1.1 ↑a₂_1.2) ‖R ↑a₂.1 - R ↑a₂_1.1‖)
 have c : ∑ j : J,∑ i,cq j.1 j.2*CC (sq0 j.1 j.2+s i) ‖R j.1-x i‖=∑ i,A i := by rw [sum_comm];sc;sc;/-> x✝³ : Fin 20;  x✝² : x✝³ ∈ univ;  x✝¹ : J;  x✝ : x✝¹ ∈ univ  ⊢ cq ↑x✝¹.1 ↑x✝¹.2 * CC (sq0 ↑x✝¹.1 ↑x✝¹.2 + s x✝³) ‖R ↑x✝¹.1 - x x✝³‖ = cq ↑x✝¹.1 ↑x✝¹.2 * CC (s x✝³ + sq0 ↑x✝¹.1 ↑x✝¹.2) ‖x x✝³ - R ↑x✝¹.1‖ -/ rw [add_comm,norm_sub_rev]
 have d : bg=∑ i : J,∑ j : J,cq i.1 i.2*cq j.1 j.2*CC (sq0 i.1 i.2+sq0 j.1 j.2) ‖R i.1-R j.1‖ := by simp only [bg,Finset.sum_range,Fintype.sum_prod_type,de]
 have e := tri (fun i j=>CC (s i+s j) ‖x i-x j‖) fun i j=>by rw [add_comm,norm_sub_rev]
 --> e : ∑ i, ∑ j, CC (s i + s j) ‖x i - x j‖ = (2 * ∑ i, ∑ j, if j < i then CC (s i + s j) ‖x i - x j‖ else 0) + ∑ i, CC (s i + s i) ‖x i - x i‖
 have f : (∑ i,∑ j,if j < i then CC (s i+s j) ‖x i-x j‖ else 0)≤∑ i,∑ j,if j < i then 1/‖x i-x j‖ else 0 := sum_le_sum fun i _=>sum_le_sum fun j _=>by
  --> i : Fin 20;  x✝¹ : i ∈ univ;  j : Fin 20;  x✝ : j ∈ univ
  --> ⊢ (if j < i then CC (s i + s j) ‖x i - x j‖ else 0) ≤ if j < i then 1 / ‖x i - x j‖ else 0
  split_ifs with o
  --> o : j < i  ⊢ CC (s i + s j) ‖x i - x j‖ ≤ 1 / ‖x i - x j‖
  exacts [Cle (add_pos (s0 i) (s0 j)) (q i j o),le_rfl]
 simp only [sub_self,norm_zero,A,V,sum_sub_distrib] at a c e ⊢
 --> a : 0 ≤ ∑ x_1, ∑ j, cq ↑j.1 ↑j.2 * CC (s x_1 + sq0 ↑j.1 ↑j.2) ‖x x_1 - R ↑j.1‖ - … + … + ∑ x_1, L 0 (x x_1)
 --> c : … = ∑ x_1, ∑ j, cq ↑j.1 ↑j.2 * CC (s x_1 + sq0 ↑j.1 ↑j.2) ‖x x_1 - R ↑j.1‖
 --> e : … = … + ∑ x, CC (s x + s x) 0
 --> ⊢ nr - 20 * en - bg / 2 ≤ ∑ i, L 0 (x i) + ((∑ x_1, ∑ j, if j < x_1 then 1 / ‖x x_1 - x j‖ else 0) - ∑ x_1, ∑ b ∈ range 5, ZZ b * (1 / ‖x x_1 - R b‖) + nr)
 linarith
lemma kin {f : X → ℝ} (s : Sm f) (c : HasCompactSupport f) {e} (p : 0<e) : Integrable (fun x=>(∑ i,L e (x i))*f x^2) ∧ ∫ x,(∑ i,L e (x i))*f x^2≤∫ x,T f x := by
 have rp b z : 0<ro e b z := by unfold ro;/-> ⊢ 0 < √(‖z - R b‖ ^ 2 + e) -/ positivity
 have rs b : Sm (ro e b) := ((nsm _).add contDiff_const).sqrt fun _=>by positivity
 have s0 j : Sm (w0 e j) := contDiff_const.mul (contDiff_const.mul (rs _)).exp
 have s1 k j : Sm (w1 e k j) := ((contDiff_const.mul (s0 j)).mul (by fun_prop)).div (rs _) fun z=>(rp _ z).ne'
 have dr b z k : HasDerivAt (fun t : ℝ=>ro e b (z+t•ee k)) ((z-R b) k/ro e b z) 0 := (((nl z _ k).add_const e).sqrt (by positivity)).congr_deriv (by simp only [ro,zero_smul,add_zero];/-> b : ℕ;  z : Space;  k : Fin 3  ⊢ 2 * (z - R b).ofLp k / (2 * √(‖z - R b‖ ^ 2 + e)) = (z - R b).ofLp k / √(‖z - R b‖ ^ 2 + e) -/ ring)
 have d0 j z k : HasDerivAt (fun t : ℝ=>w0 e j (z+t•ee k)) (w1 e k j z) 0 := (((dr _ z k).const_mul _).exp.const_mul _).congr_deriv (by simp only [w1,w0,zero_smul,add_zero];/-> j : J;  z : Space;  k : Fin 3  ⊢ cp ↑j.1 ↑j.2 * (rexp (-zz j * ro e (↑j.1) z) * (-zz j * ((z - R ↑j.1).ofLp k / ro e (↑j.1) z))) = -zz j * (cp ↑j.1 ↑j.2 * rexp (-zz j * ro e (↑j.1) z)) * (z - R ↑j.1).ofLp k / ro e (↑j.1) z -/ ring)
 have d1 j z k : HasDerivAt (fun t : ℝ=>w1 e k j (z+t•ee k)) (w2 e k j z) 0 := by
  have l : HasDerivAt (fun t : ℝ=>(z+t•ee k-R j.1) k) 1 0 := by simp [ee];/-> ⊢ HasDerivAt (HAdd.hAdd (z.ofLp k)) 1 0 -/ exact (hasDerivAt_id (0:ℝ)).const_add (z k)
  refine ((((d0 j z k).const_mul _).fun_mul l).fun_div (dr _ z k) (rp _ _).ne').congr_deriv ?_
  --> ⊢ ((-zz j * w1 e k j z * (z + 0 • ee k - R ↑j.1).ofLp k + -zz j * w0 e j (z + 0 • ee k) * 1) * ro e (↑j.1) (z + 0 • ee k) - -zz j * w0 e j (z + 0 • ee k) * (z + 0 • ee k - R ↑j.1).ofLp k * ((z - R ↑j.1).ofLp k / ro e (↑j.1) z)) / ro e (↑j.1) (z + 0 • ee k) ^ 2 = w2 e k j z
  have := rp j.1 z
  --> this : 0 < ro e (↑j.1) z
  simp only [w1,w2,zero_smul,add_zero];field_simp;/-> ⊢ zz j * w0 e j z * (ro e (↑j.1) z * (zz j * (z - R ↑j.1).ofLp k ^ 2 + -ro e (↑j.1) z) - -(z - R ↑j.1).ofLp k ^ 2) = zz j * w0 e j z * ((z - R ↑j.1).ofLp k ^ 2 * (zz j * ro e (↑j.1) z + 1) - ro e (↑j.1) z ^ 2) -/ ring
 let a (i : Fin 20) k (x : X) := (∑ j,w1 e k j (x i))/∑ j,w0 e j (x i)
 have sa i k : Sm (a i k) := ContDiff.div (by fun_prop) (by fun_prop) fun x=>(php F _ _).ne'
 have da i k x : D (a i k) i k x+a i k x^2=(∑ j,w2 e k j (x i))/∑ j,w0 e j (x i) := by
  have l := Dl (sa i k) i k x
  --> l : HasDerivAt (fun t => a i k (x + t • Pi.single i (ee k))) (D (a i k) i k x) 0
  conv at l => arg 1;simp only [a,Pi.add_apply,Pi.smul_apply,Pi.single_eq_same]
  --> l : HasDerivAt (fun t => (∑ x_1, w1 e k x_1 (x i + t • ee k)) / ∑ x_1, w0 e x_1 (x i + t • ee k)) (D (a i k) i k x) 0
  rw [l.unique ((HasDerivAt.fun_sum fun j _=>d1 j (x i) k).fun_div (HasDerivAt.fun_sum fun j _=>d0 j (x i) k) (php F _ _).ne')]
  --> ⊢ ((∑ i_1, w2 e k i_1 (x i)) * ∑ x_1, w0 e x_1 (x i + 0 • ee k) - (∑ i_1, w1 e k i_1 (x i + 0 • ee k)) * ∑ i_1, w1 e k i_1 (x i)) / (∑ x_1, w0 e x_1 (x i + 0 • ee k)) ^ 2 + a i k x ^ 2 = …
  have := php F e (x i)
  --> this : 0 < ∑ j, w0 e j (x i)
  simp only [a,zero_smul,add_zero];field_simp;/-> ⊢ (∑ i_1, w2 e k i_1 (x i)) * ∑ x_1, w0 e x_1 (x i) - (∑ x_1, w1 e k x_1 (x i)) ^ 2 + (∑ x_1, w1 e k x_1 (x i)) ^ 2 = (∑ i_1, w2 e k i_1 (x i)) * ∑ x_1, w0 e x_1 (x i) -/ ring
 have lc : Continuous (L e) := by
  have := fun j=>(s0 j).continuous;have := fun j=>(rs j).continuous
  --> this✝ : ∀ (j : J), Continuous (w0 e j);  this : ∀ (j : ℕ), Continuous (ro e j)
  unfold L;/-> ⊢ Continuous fun z => ∑ j, (w0 e j z / ∑ j, w0 e j z) * (zz j * (1 / ro e (↑j.1) z) - zz j ^ 2 / 2) -/ fun_prop (disch:=intro z;first|exact (rp _ _).ne'|exact (php F _ _).ne')
 have il : Integrable fun x : X=>(∑ i,L e (x i))*f x^2 := ics c (by have := s.continuous;fun_prop) fun x h=>by simp [h]
 choose v h b using fun i k=>ibp s c (sa i k) i k
 --> v : Fin 20 → Fin 3 → ℝ
 --> h : ∀ (i : Fin 20) (k : Fin 3), HI volume (fun x => -(D (a i k) i k x + a i k x ^ 2) / 2 * f x ^ 2) (v i k)
 --> b : ∀ (i : Fin 20) (k : Fin 3), v i k ≤ ∫ (x : X), D f i k x ^ 2 / 2
 have H := HI.sum univ fun i _=>HI.sum univ fun k _=>h i k
 --> H : HI volume (fun x => ∑ i, ∑ i_1, -(D (a i i_1) i i_1 x + a i i_1 x ^ 2) / 2 * f x ^ 2) (∑ i, ∑ i_1, v i i_1)
 refine ⟨il,(integral_mono il H.1 fun x=>?_).trans (by rw [H.2,(Ti s c).2];/-> ⊢ ∑ i, ∑ i_1, v i i_1 ≤ ∑ i, ∑ k, ∫ (x : X), D f i k x ^ 2 / 2 -/ exact sum_le_sum fun i _=>sum_le_sum fun k _=>b i k)⟩
 --> x : X
 --> ⊢ (∑ i, L e (x i)) * f x ^ 2 ≤ ∑ i, ∑ i_1, -(D (a i i_1) i i_1 x + a i i_1 x ^ 2) / 2 * f x ^ 2
 simp only [da,←sum_mul];refine mul_le_mul_of_nonneg_right (sum_le_sum fun i _=>?_) (sq_nonneg _)
 --> i : Fin 20;  x✝ : i ∈ univ  ⊢ L e (x i) ≤ ∑ i_1, -((∑ j, w2 e i_1 j (x i)) / ∑ j, w0 e j (x i)) / 2
 generalize x i=z
 --> z : Space  ⊢ L e z ≤ ∑ i, -((∑ j, w2 e i j z) / ∑ j, w0 e j z) / 2
 have ph := php F e z
 --> ph : 0 < ∑ j, w0 e j z
 unfold L;generalize ∑ j,w0 e j z=N at ph ⊢
 --> N : ℝ;  ph : 0 < N
 --> ⊢ ∑ j, w0 e j z / N * (zz j * (1 / ro e (↑j.1) z) - zz j ^ 2 / 2) ≤ ∑ i, -((∑ j, w2 e i j z) / N) / 2
 simp only [sum_div,←sum_neg_distrib];rw [sum_comm];refine sum_le_sum fun j _=>?_
 --> j : J;  x✝ : j ∈ univ
 --> ⊢ w0 e j z / N * (zz j * (1 / ro e (↑j.1) z) - zz j ^ 2 / 2) ≤ ∑ x, -(w2 e x j z / N) / 2
 have := rp j.1 z;have := zp F j;have := w0p F e j z
 --> this✝¹ : 0 < ro e (↑j.1) z;  this✝ : 0 < zz j;  this : 0 < w0 e j z
 have u : (∑ k,(z-R j.1) k^2)/ro e j.1 z^2≤1 := by rw [div_le_one (by positivity),ns,ro,sq_sqrt (by positivity)];/-> ⊢ ‖z - R ↑j.1‖ ^ 2 ≤ ‖z - R ↑j.1‖ ^ 2 + e -/ linarith
 have v := mul_le_mul_of_nonneg_left u (show 0≤zz j*w0 e j z*(zz j+1/ro e j.1 z)/N/2 by positivity)
 --> h : ∀ (i : Fin 20) (k : Fin 3), HI volume (fun x => -(D (a i k) i k x + a i k x ^ 2) / 2 * f x ^ 2) (v✝ i k)
 --> b : ∀ (i : Fin 20) (k : Fin 3), v✝ i k ≤ ∫ (x : X), D f i k x ^ 2 / 2
 --> H : HI volume (fun x => ∑ i, ∑ i_1, -(D (a i i_1) i i_1 x + a i i_1 x ^ 2) / 2 * f x ^ 2) (∑ i, ∑ i_1, v✝ i i_1)
 --> v : zz j * w0 e j z * (zz j + 1 / ro e (↑j.1) z) / N / 2 * ((∑ k, (z - R ↑j.1).ofLp k ^ 2) / ro e (↑j.1) z ^ 2) ≤ zz j * w0 e j z * (zz j + 1 / ro e (↑j.1) z) / N / 2 * 1
 simp only [Fin.sum_univ_three,w2] at v ⊢;linear_combination v
lemma lower {f} (h : particles.IsState f) : nr-20*en-bg/2≤particles.energy f := by
 obtain ⟨s,c,-,n⟩ := h
 --> s : ContDiff ℝ (↑⊤) f;  c : HasCompactSupport f;  n : ∫ (x : Fin 20 → Space), f x ^ 2 = 1
 have := prob F
 --> this : ∀ (i : Fin 20), IsProbabilityMeasure (mu i)
 have ib := loc F s c (Pin F (HI.sum univ fun i _=>HI.sum univ fun (j : J) _=>(((Uv F i (R j.1)).mp (measurePreserving_eval mu i)).mul (zz j)).add ⟨integrable_const ‖zz j^2/2‖,rfl⟩)).1
 --> ib : Integrable (fun x => (∑ i, ∑ i_1, (zz i_1 * (1 / ‖Function.eval i x - R ↑i_1.1‖) + ‖zz i_1 ^ 2 / 2‖)) * f x ^ 2) volume
 have bd e (p : 0≤e) : ∀ᵐ x : X,‖(∑ i,L e (x i))*f x^2‖≤(∑ i,∑ j : J,(zz j*(1/‖x i-R j.1‖)+‖zz j^2/2‖))*f x^2 := by
  filter_upwards [ae1] with x h
  --> x : X;  h : ∀ (i : Fin 20) (b : ℕ), 0 < ‖x i - R b‖
  refine norm_mul_le_of_le (norm_sum_le_of_le _ fun i _=>norm_sum_le_of_le _ fun j _=>?_) (by simp)
  --> i : Fin 20;  x✝¹ : i ∈ univ;  j : J;  x✝ : j ∈ univ
  --> ⊢ ‖(w0 e j (x i) / ∑ j, w0 e j (x i)) * (zz j * (1 / ro e (↑j.1) (x i)) - zz j ^ 2 / 2)‖ ≤ zz j * (1 / ‖x i - R ↑j.1‖) + ‖zz j ^ 2 / 2‖
  refine (norm_mul_le_of_le ?_ (norm_sub_le_of_le ?_ le_rfl)).trans_eq (one_mul _)
  --> ⊢ ‖w0 e j (x i) / ∑ j, w0 e j (x i)‖ ≤ 1
  · rw [norm_of_nonneg (div_pos (w0p F _ _ _) (php F _ _)).le,div_le_one (php F _ _)]
    --> ⊢ w0 e j (x i) ≤ ∑ j, w0 e j (x i)
    exact single_le_sum (fun j _=>(w0p F e j _).le) (mem_univ j)
  --> ⊢ ‖zz j * (1 / ro e (↑j.1) (x i))‖ ≤ zz j * (1 / ‖x i - R ↑j.1‖)
  · have := zp F j;have := h i j.1
    --> this✝ : 0 < zz j;  this : 0 < ‖x i - R ↑j.1‖
    rw [ro,norm_of_nonneg (by positivity)];gcongr;/-> ⊢ ‖x i - R ↑j.1‖ ≤ √(‖x i - R ↑j.1‖ ^ 2 + e) -/ exact le_sqrt_of_sq_le (by linarith)
 have i0 : Integrable fun x : X=>(∑ i,L 0 (x i))*f x^2 := ib.mono' (Measurable.aestronglyMeasurable (by have := s.continuous.measurable;unfold L w0 ro;fun_prop)) (bd 0 le_rfl)
 have ev : ∀ᶠ e : ℝ in 𝓝[>] 0,0<e := self_mem_nhdsWithin
 have t := tendsto_integral_filter_of_dominated_convergence (f:=fun x : X=>(∑ i,L 0 (x i))*f x^2) _ (ev.mono fun e p=>(kin F s c p).1.1) (ev.mono fun e p=>bd e p.le) ib (by
  --> ⊢ ∀ᵐ (a : X), Tendsto (fun n => (∑ i, L n (a i)) * f a ^ 2) (𝓝[>] 0) (𝓝 ((∑ i, L 0 (a i)) * f a ^ 2))
  filter_upwards [ae1] with x h
  --> x : X;  h : ∀ (i : Fin 20) (b : ℕ), 0 < ‖x i - R b‖
  --> ⊢ Tendsto (fun n => (∑ i, L n (x i)) * f x ^ 2) (𝓝[>] 0) (𝓝 ((∑ i, L 0 (x i)) * f x ^ 2))
  refine ((tendsto_finset_sum _ fun i _=>tendsto_finset_sum _ fun j _=>?_).mul_const _).mono_left nhdsWithin_le_nhds
  --> i : Fin 20;  x✝¹ : i ∈ univ;  j : J;  x✝ : j ∈ univ
  --> ⊢ Tendsto (fun n => (w0 n j (x i) / ∑ j, w0 n j (x i)) * (zz j * (1 / ro n (↑j.1) (x i)) - zz j ^ 2 / 2)) (𝓝 0) (𝓝 ((w0 0 j (x i) / ∑ j, w0 0 j (x i)) * (zz j * (1 / ro 0 (↑j.1) (x i)) - zz j ^ 2 / 2)))
  have r : Continuous fun e=>ro e j.1 (x i) := by unfold ro;/-> ⊢ Continuous fun e => √(‖x i - R ↑j.1‖ ^ 2 + e) -/ fun_prop
  have w j : Continuous fun e=>w0 e j (x i) := by unfold w0 ro;/-> ⊢ Continuous fun e => cp ↑j.1 ↑j.2 * rexp (-zz j * √(‖x i - R ↑j.1‖ ^ 2 + e)) -/ fun_prop
  exact (((w j).tendsto 0).div (tendsto_finset_sum _ fun j _=>(w j).tendsto 0) (php F _ _).ne').mul (((tendsto_const_nhds.div (r.tendsto 0) (by have := h i j.1;unfold ro;positivity)).const_mul _).sub_const _))
 --> t : Tendsto (fun n => ∫ (a : X), (∑ i, L n (a i)) * f a ^ 2) (𝓝[>] 0) (𝓝 (∫ (a : X), (∑ i, L 0 (a i)) * f a ^ 2))
 have k := le_of_tendsto t (ev.mono fun e p=>(kin F s c p).2)
 --> k : ∫ (a : X), (∑ i, L 0 (a i)) * f a ^ 2 ≤ ∫ (x : X), T f x
 have iv := loc F s c (PV F).1
 --> iv : Integrable (fun x => V x * f x ^ 2) volume
 have N := (hi n one_pos).mul (nr-20*en-bg/2)
 --> N : HI volume (fun x => (nr - 20 * en - bg / 2) * f x ^ 2) ((nr - 20 * en - bg / 2) * 1)
 have M := HI.add ⟨i0,rfl⟩ ⟨iv,rfl⟩
 --> M : HI volume (fun x => (∑ i, L 0 (x i)) * f x ^ 2 + V x * f x ^ 2) ((∫ (x : X), (∑ i, L 0 (x i)) * f x ^ 2) + ∫ (x : X), V x * f x ^ 2)
 have m := integral_mono_ae N.1 M.1 ((ons F).mono fun x h=>(mul_le_mul_of_nonneg_right h (sq_nonneg _)).trans_eq (add_mul _ _ _))
 --> m : ∫ (x : Fin 20 → Space), (nr - 20 * en - bg / 2) * f x ^ 2 ≤ ∫ (x : Fin 20 → Space), (∑ i, L 0 (x i)) * f x ^ 2 + V x * f x ^ 2
 rw [N.2,M.2] at m
 --> m : (nr - 20 * en - bg / 2) * 1 ≤ (∫ (x : X), (∑ i, L 0 (x i)) * f x ^ 2) + ∫ (x : X), V x * f x ^ 2
 rw [Ee,integral_add (Ti s c).1 iv];/-> ⊢ nr - 20 * en - bg / 2 ≤ (∫ (a : X), T f a) + ∫ (a : X), V a * f a ^ 2 -/ linarith
lemma fin {a b} (p : a≤nr-20*en-bg/2) (q : upp<b) : Claim a ∧ ¬Claim b := by
 obtain ⟨f,s,h⟩ := upper F q
 --> f : (Fin 20 → Space) → ℝ;  s : particles.IsState f;  h : particles.energy f < b
 have l : ∀ e∈particles.energy '' {f|particles.IsState f},a≤e := by
  rintro _ ⟨g,t,rfl⟩;/-> g : (Fin 20 → Space) → ℝ;  t : g ∈ {f | particles.IsState f}  ⊢ a ≤ particles.energy g -/ exact p.trans (lower F t)
 exact ⟨le_csInf ⟨_,f,s,rfl⟩ l,not_le.2 ((csInf_le ⟨a,l⟩ ⟨f,s,rfl⟩).trans_lt h)⟩
end
theorem main : Facts → Claim (-190.9097) ∧ ¬Claim (-154.8176) :=
 fun F=>fin F F.2.2.2.1 F.2.2.1
```
